# Correlation energy of Li₃BH: bounds proved in Lean

## Problem

I want rigorous lower and upper bounds on the size of the correlation energy of the cluster Li₃BH, in hartree: its Hartree-Fock energy minus its exact lowest energy at the same spin projection. The Hartree-Fock energy is the global infimum over 8 spin-up and 7 spin-down real orbitals, orthonormal within each spin, with no spatial symmetry imposed. The Hamiltonian is the nonrelativistic Coulomb one, with fixed point nuclei. The Lean file below gives their positions in bohr.

## Result

The exact value is between 0 and 7.29637.

## The claim in Lean 4

```lean
import Mathlib

open MeasureTheory

abbrev Space := EuclideanSpace ℝ (Fin 3)

/-- `N` quantum particles: their masses, their potential energy, and a condition on their wave function. -/
structure Particles (N : ℕ) where
  mass : Fin N → ℝ
  potential : (Fin N → Space) → ℝ
  Allowed : ((Fin N → Space) → ℝ) → Prop

def Particles.IsState {N : ℕ} (S : Particles N) (ψ : (Fin N → Space) → ℝ) : Prop :=
  ContDiff ℝ (⊤ : ℕ∞) ψ ∧ HasCompactSupport ψ ∧ S.Allowed ψ ∧ ∫ x, ψ x ^ 2 = 1

noncomputable def kinetic {N : ℕ} (mass : Fin N → ℝ) (ψ : (Fin N → Space) → ℝ)
    (x : Fin N → Space) : ℝ :=
  ∑ i, ∑ k, fderiv ℝ ψ x (Pi.single i (EuclideanSpace.single k 1)) ^ 2 / (2 * mass i)

noncomputable def Particles.energy {N : ℕ} (S : Particles N) (ψ : (Fin N → Space) → ℝ) : ℝ :=
  ∫ x, (kinetic S.mass ψ x + S.potential x * ψ x ^ 2)

noncomputable def Particles.groundEnergy {N : ℕ} (S : Particles N) : ℝ :=
  sInf (S.energy '' {ψ | S.IsState ψ})

/-- The Pauli principle for electrons, of which the first `up` have spin up and the rest spin down. -/
def Pauli {N : ℕ} (up : ℕ) (ψ : (Fin N → Space) → ℝ) : Prop :=
  ∀ i j : Fin N, i ≠ j → (i.val < up ↔ j.val < up) → ∀ x, ψ (x ∘ Equiv.swap i j) = -ψ x

/-- The Coulomb energy of electrons at `x`, among nuclei given as (charge, position). -/
noncomputable def coulomb {N : ℕ} (nuclei : List (ℝ × Space)) (x : Fin N → Space) : ℝ :=
  ∑ i, ((∑ j ∈ Finset.Iio i, 1 / ‖x i - x j‖) - (nuclei.map fun n => n.1 / ‖x i - n.2‖).sum)

/-- The Coulomb repulsion of the nuclei, with each pair counted once. -/
noncomputable def nuclearRepulsion : List (ℝ × Space) → ℝ
  | [] => 0
  | n :: rest => (rest.map fun m => n.1 * m.1 / ‖n.2 - m.2‖).sum + nuclearRepulsion rest

/-- `N` electrons, `up` of them with spin up, among fixed nuclei. -/
noncomputable def molecule (N up : ℕ) (nuclei : List (ℝ × Space)) : Particles N where
  mass _ := 1
  potential x := coulomb nuclei x + nuclearRepulsion nuclei
  Allowed := Pauli up

/-- The same particles, with a further condition on their wave function. -/
def Particles.restrict {N : ℕ} (S : Particles N) (P : ((Fin N → Space) → ℝ) → Prop) : Particles N :=
  { S with Allowed := fun ψ => S.Allowed ψ ∧ P ψ }

/-- The same particles, with `V` added to their potential energy. -/
def Particles.perturb {N : ℕ} (S : Particles N) (V : (Fin N → Space) → ℝ) : Particles N :=
  { S with potential := fun x => S.potential x + V x }

/-- The energy levels, by the min-max principle. They are counted from 0, with multiplicity. -/
noncomputable def Particles.level {N : ℕ} (S : Particles N) (k : ℕ) : ℝ :=
  sInf {E | ∃ ψ : Fin (k + 1) → (Fin N → Space) → ℝ, ∀ c : Fin (k + 1) → ℝ, ∑ a, c a ^ 2 = 1 →
    S.IsState (∑ a, c a • ψ a) ∧ S.energy (∑ a, c a • ψ a) ≤ E}

noncomputable def mean {N : ℕ} (f ψ : (Fin N → Space) → ℝ) : ℝ :=
  ∫ x, f x * ψ x ^ 2

/-- The value of `A` in the ground state, or its least value if there are several: the lower limit of
`A ψ` as the energy of `ψ` tends to the lowest. -/
noncomputable def Particles.groundValue {N : ℕ} (S : Particles N) (A : ((Fin N → Space) → ℝ) → ℝ) : ℝ :=
  sSup {a | ∃ ε > 0, ∀ ψ, S.IsState ψ → S.energy ψ ≤ S.groundEnergy + ε → a ≤ A ψ}

noncomputable def gradientEnergy (φ : Space → ℝ) : ℝ :=
  ∫ r, ∑ k, fderiv ℝ φ r (EuclideanSpace.single k 1) ^ 2 / 2

noncomputable def selfRepulsion (ρ : Space → ℝ) : ℝ :=
  (∫ r, ∫ r', ρ r * ρ r' / ‖r - r'‖) / 2

/-- The classical Coulomb energy of the nuclei and of electrons with the density `ρ`. -/
noncomputable def electrostatic (nuclei : List (ℝ × Space)) (ρ : Space → ℝ) : ℝ :=
  nuclearRepulsion nuclei + selfRepulsion ρ - ∫ r, (nuclei.map fun n => n.1 / ‖r - n.2‖).sum * ρ r

def AreOrbitals {n : ℕ} (φ : Fin n → Space → ℝ) : Prop :=
  (∀ i, ContDiff ℝ (⊤ : ℕ∞) (φ i) ∧ HasCompactSupport (φ i)) ∧
    ∀ i j, ∫ r, φ i r * φ j r = if i = j then 1 else 0

/-- The kinetic and exchange energy of the electrons of one spin. -/
noncomputable def oneSpin {n : ℕ} (φ : Fin n → Space → ℝ) : ℝ :=
  (∑ i, gradientEnergy (φ i)) - ∑ i, ∑ j, selfRepulsion (φ i * φ j)

/-- The energy of the Slater determinant with the spin-up orbitals `α` and the spin-down orbitals `β`. -/
noncomputable def hartreeFock {n m : ℕ} (nuclei : List (ℝ × Space)) (α : Fin n → Space → ℝ)
    (β : Fin m → Space → ℝ) : ℝ :=
  oneSpin α + oneSpin β + electrostatic nuclei fun r => (∑ i, α i r ^ 2) + ∑ i, β i r ^ 2

noncomputable def nuclei : List (ℝ × Space) :=
  [(5, !₂[-0.923, 0.155, 0.033]), (3, !₂[0.632, 1.594, 3.451]), (3, !₂[1.035, -3.078, -0.183]),
   (3, !₂[0.592, 1.84, -3.312]), (1, !₂[-2.162, -1.844, -0.03])]

noncomputable def quantity : ℝ :=
  sInf {E | ∃ (α : Fin 8 → Space → ℝ) (β : Fin 7 → Space → ℝ),
    AreOrbitals α ∧ AreOrbitals β ∧ E = hartreeFock nuclei α β} -
    (molecule 15 8 nuclei).groundEnergy

def Claim (bound : ℝ) : Prop :=
  bound ≤ quantity
```

## Numerical facts

These assertions were checked in ball arithmetic. The proof assumes them, as the proposition `Facts` about exact real numbers, with their definitions in the namespace `Numerics`. A body of `...` stands for an array in the certificate.

```python
# Left out here: 69 repetitive lines, which define qm_gauss_derivative, qm_gauss_coefficient, qm_boys_down, qm_hermite_coulomb, qm_expansion, qm_product, qm_overlap, qm_slopes, qm_triple, qm_oscillator, nZ.

def sel3(k: Nat, x: Real, y: Real, z: Real) -> Real:
    return x if k == 0 else y if k == 1 else z
def nX(a: Nat, k: Nat) -> Real:
    return sel3(k, -0.923, 0.155, 0.033) if a == 0 else sel3(k, 0.632, 1.594, 3.451) if a == 1 else sel3(k, 1.035, -3.078, -0.183) if a == 2 else sel3(k, 0.592, 1.84, -3.312) if a == 3 else sel3(k, -2.162, -1.844, -0.03)
def sz(i: Nat) -> Nat: ...
def par(i: Nat) -> Real: ...
def gla(i: Nat) -> Real: ...
def gc0(i: Nat, k: Nat) -> Real: ...
@table(sz(0), 3)
def gc(i: Nat, k: Nat) -> Real:
    return nX(i // 22, k) if i < 110 else gc0(i, k)
@table(sz(0))
def ga(i: Nat) -> Real:
    return exp(gla(i))
def ov(a: Real, b: Real, d: Real) -> Real:
    s = a + b
    t = pi / s
    return t * sqrt(t) * exp(-(a * b / s) * d)
def gd(i: Nat, j: Nat) -> Real:
    return sum((gc(i, k) - gc(j, k)) ** 2 for k in range(3))
def pk(i: Nat, j: Nat) -> Real:
    return exp(-(ga(i) * ga(j) / (ga(i) + ga(j))) * gd(i, j))
def pc(i: Nat, j: Nat, k: Nat) -> Real:
    return (ga(i) * gc(i, k) + ga(j) * gc(j, k)) / (ga(i) + ga(j))
def gS(i: Nat, j: Nat) -> Real:
    return ov(ga(i), ga(j), gd(i, j))
def vol(a: Real) -> Real:
    return pi / a * sqrt(pi / a)
def cou(p: Real, q: Real, d: Real) -> Real:
    return 2 * pi ** 2 * sqrt(pi / (p + q)) / (p * q) * boys(0, p * q / (p + q) * d)
def tw(i: Nat, j: Nat) -> Real:
    return 1 if i == j else 2

def pw(i: Nat) -> Real: ...
def rad(i: Nat) -> Real: ...
def nw(a: Nat, k: Nat) -> Real: ...
def kw(k: Nat) -> Real: ...
def oq(k: Nat, a: Nat) -> Real: ...
def neps(a: Nat) -> Real: ...
k2 = 1 - 8 * sum(nZ(a) * neps(a) for a in range(5))
@table(110)
def vw(i: Nat) -> Real:
    return ((kw(i % 22) * oq(i % 22, i // 22) if i % 22 < 5 else 0) - nZ(i // 22) * nw(i // 22, i % 22)) / k2
@table(2, sz(1))
def cw(m: Nat, i: Nat) -> Real:
    return -pw(i) if m == 0 else 2 * ga(i) * pw(i) + (vw(i) if i < 110 else 0)
def slop(w: Real, a: Real, x: Real, y: Real, z: Real, h: Real) -> Real:
    e = -2 * a * w * exp(-a * (x ** 2 + y ** 2 + z ** 2))
    return (e if 3 * a * h ** 2 < 1 else 0) if 0 < w else (e if 2 * a * h * (abs(x) + abs(y) + abs(z)) < 1 else 0)
def lowv(w: Real, a: Real, x: Real, y: Real, z: Real, h: Real) -> Real:
    s = -a * (x ** 2 + y ** 2 + z ** 2)
    m = 2 * a * h * (abs(x) + abs(y) + abs(z))
    return (w * exp(s) * (1 - 3 * a * h ** 2) if 3 * a * h ** 2 < 1 else 0) if 0 < w else (w * exp(s) * (1 + 0.75 * m ** 2) if m < 1 else w * exp(-a * (max(abs(x) - h, 0) ** 2 + max(abs(y) - h, 0) ** 2 + max(abs(z) - h, 0) ** 2)))
def near(i: Nat, x: Real, y: Real, z: Real, h: Real) -> Nat:
    r = rad(i) + h
    return 0 if r < abs(z - gc(i, 2)) else 0 if r < abs(y - gc(i, 1)) else 0 if r < abs(x - gc(i, 0)) else 1
def cell(m: Nat, x: Real, y: Real, z: Real, h: Real) -> Real:
    @table(sz(1))
    def fl(i: Nat) -> Nat:
        return near(i, x, y, z, h)
    @table(sz(1))
    def sl(i: Nat) -> Real:
        return 0 if fl(i) == 0 else slop(cw(m, i), ga(i), x - gc(i, 0), y - gc(i, 1), z - gc(i, 2), h)
    def gr(k: Nat, t: Real) -> Real:
        return abs(sum(0 if fl(i) == 0 else sl(i) * (t - gc(i, k)) for i in range(sz(1))))
    return sum(0 if fl(i) == 0 else lowv(cw(m, i), ga(i), x - gc(i, 0), y - gc(i, 1), z - gc(i, 2), h) for i in range(sz(1))) - h * (gr(0, x) + gr(1, y) + gr(2, z))
def sg(k: Nat) -> Real:
    return 1 if k == 0 else -1
def octo(d: Nat, m: Nat, c: Real, x: Real, y: Real, z: Real, h: Real) -> Nat:
    return 1 if d == 0 else 0 if c < cell(m, x, y, z, h) else sum(octo(d - 1, m, c, x + sg(k // 4) * (h / 2), y + sg(k // 2 % 2) * (h / 2), z + sg(k % 2) * (h / 2), h / 2) for k in range(8))
def tau(m: Nat) -> Real:
    return 0.00001 if m == 0 else 0.0000001
def goal(m: Nat) -> Real:
    return par(2) - 0.5 if m == 0 else par(1) - par(0)
assert all(0 <= rad(i) and all(abs(gc(i, k)) + rad(i) <= 1200 for k in range(3)) and all(-tau(m) <= cw(m, i) * exp(-ga(i) * rad(i) ** 2) for m in range(2)) for i in range(sz(1)))
assert all(goal(m) + sz(1) * tau(m) <= 0 and octo(45, m, goal(m) + sz(1) * tau(m), 0, 0, 0, 1200) == 0 for m in range(2))

def fln(a: Nat) -> Nat: ...
def fidx(a: Nat, t: Nat) -> Nat: ...
def fco(a: Nat, t: Nat) -> Real: ...
def dF(a: Nat, i: Nat) -> Real: ...
def dX(a: Nat, i: Nat) -> Real: ...
def dJ(a: Nat, b: Nat) -> Real: ...
def dY(k: Nat, a: Nat) -> Real: ...
@table(sz(5), sz(2))
def Fc(a: Nat, i: Nat) -> Real:
    return sum(fco(a, t) if fidx(a, t) == i else 0 for t in range(fln(a))) if a < sz(6) else dF(a, i)
@table(110, 110)
def vvw(k: Nat, l: Nat) -> Real:
    return tw(k, l) * vw(k) * vw(l) * pk(k, l)
@table(110, 110, 3)
def vvc(k: Nat, l: Nat, t: Nat) -> Real:
    return pc(k, l, t)
def ds3(x: Real, y: Real, z: Real) -> Real:
    return x * x + y * y + z * z
def iVV(i: Nat, j: Nat) -> Real:
    p = ga(i) + ga(j)
    x = pc(i, j, 0)
    y = pc(i, j, 1)
    z = pc(i, j, 2)
    return pk(i, j) * sum(vvw(k, l) * ov(p, ga(k) + ga(l), ds3(x - vvc(k, l, 0), y - vvc(k, l, 1), z - vvc(k, l, 2))) for k in range(110) for l in range(k + 1))
def iV(i: Nat, j: Nat, s: Real, t: Real) -> Real:
    p = ga(i) + ga(j)
    @table(3)
    def c(m: Nat) -> Real:
        return pc(i, j, m)
    return pk(i, j) * sum(vw(k) * ov(p, ga(k), sum((c(m) - gc(k, m)) ** 2 for m in range(3))) * (s + t * (sum(((p * c(m) + ga(k) * gc(k, m)) / (p + ga(k)) - gc(i, m)) ** 2 for m in range(3)) + 3 / (2 * (p + ga(k))))) for k in range(110))
def ts0(i: Nat) -> Real:
    return 3 * ga(i) + par(0)
def ts1(i: Nat) -> Real:
    return -2 * ga(i) ** 2
def pdi(i: Nat, j: Nat, k: Nat) -> Real:
    return sum((pc(i, j, m) - gc(k, m)) ** 2 for m in range(3))
def iH(i: Nat, j: Nat) -> Real:
    return pk(i, j) * vol(ga(i) + ga(j)) * (ts0(i) + ts1(i) * (pdi(i, j, i) + 3 / (2 * (ga(i) + ga(j))))) + iV(i, j, 1, 0)
def iHH(i: Nat, j: Nat) -> Real:
    p = ga(i) + ga(j)
    a = pdi(i, j, i)
    b = pdi(i, j, j)
    return pk(i, j) * vol(p) * ((ts0(i) + ts1(i) * (a + 3 / (2 * p))) * (ts0(j) + ts1(j) * (b + 3 / (2 * p))) + ts1(i) * ts1(j) * (3 / (2 * p ** 2) + (a + b - gd(i, j)) / p)) + iV(i, j, ts0(i), ts1(i)) + iV(j, i, ts0(j), ts1(j)) + iVV(i, j)
def iD(i: Nat, j: Nat) -> Real:
    return cou(ga(i), ga(j), gd(i, j))
@table(sz(2), sz(2))
def tHH(i: Nat, j: Nat) -> Real:
    return iHH(sz(1) + i, sz(1) + j) if j <= i else 0
@table(sz(2), sz(2), 4)
def tM(i: Nat, j: Nat, m: Nat) -> Real:
    return gS(sz(1) + i, sz(1) + j) if m == 0 else iH(sz(1) + j, sz(1) + i) if m == 1 else (tHH(i, j) if j <= i else tHH(j, i)) if m == 2 else iD(sz(1) + i, sz(1) + j)
def cf(s: Nat, a: Nat, i: Nat) -> Real:
    return Fc(a, i) if s == 0 else dX(a, i)
@table(sz(5), sz(2))
def hFS(b: Nat, i: Nat) -> Real:
    return sum(Fc(b, j) * tM(i, j, 0) for j in range(sz(2)))
@table(sz(5), sz(5))
def mFS(a: Nat, b: Nat) -> Real:
    return sum(Fc(a, i) * hFS(b, i) for i in range(sz(2)))
@table(sz(5), sz(2))
def hFX(b: Nat, i: Nat) -> Real:
    return sum(dX(b, j) * tM(i, j, 0) for j in range(sz(2)))
@table(sz(5), sz(5))
def mFX(a: Nat, b: Nat) -> Real:
    return sum(Fc(a, i) * hFX(b, i) for i in range(sz(2)))
@table(sz(5), sz(2))
def hFL(b: Nat, i: Nat) -> Real:
    return sum(dX(b, j) * tM(i, j, 1) for j in range(sz(2)))
@table(sz(5), sz(5))
def mFL(a: Nat, b: Nat) -> Real:
    return sum(Fc(a, i) * hFL(b, i) for i in range(sz(2)))
@table(sz(5), sz(2))
def hXL(b: Nat, i: Nat) -> Real:
    return sum(dX(b, j) * tM(i, j, 1) for j in range(sz(2)))
@table(sz(5), sz(5))
def mXL(a: Nat, b: Nat) -> Real:
    return sum(dX(a, i) * hXL(b, i) for i in range(sz(2)))
@table(sz(5), sz(2))
def hLL(b: Nat, i: Nat) -> Real:
    return sum(dX(b, j) * tM(i, j, 2) for j in range(sz(2)))
@table(sz(5), sz(5))
def mLL(a: Nat, b: Nat) -> Real:
    return sum(dX(a, i) * hLL(b, i) for i in range(sz(2)))
@table(sz(5), sz(2))
def hFD(b: Nat, i: Nat) -> Real:
    return sum(Fc(b, j) * tM(i, j, 3) for j in range(sz(2)))
@table(sz(5), sz(5))
def mFD(a: Nat, b: Nat) -> Real:
    return sum(Fc(a, i) * hFD(b, i) for i in range(sz(2)))
@table(sz(1), sz(2))
def tD(k: Nat, i: Nat) -> Real:
    return iD(k, sz(1) + i)
@table(sz(1), sz(5))
def tGF(k: Nat, a: Nat) -> Real:
    return sum(Fc(a, i) * tD(k, i) for i in range(sz(2)))
@table(sz(1), sz(5))
def tU(k: Nat, a: Nat) -> Real:
    return (2 * tGF(k, a) - sum(dY(k, b) * mFD(a, b) for b in range(sz(5)))) / (4 * pi * par(2)) - dY(k, a) / par(3)
def pdw(k: Nat) -> Real:
    return 2 * ga(k) * pw(k) / vol(ga(k))
def mE(a: Nat, b: Nat) -> Real:
    return (1.0 if a == b else 0.0) - mFX(a, b)
@table(sz(5), sz(5))
def mT(a: Nat, b: Nat) -> Real:
    return 2 * mE(a, b) + (2 * mFL(a, b) - sum(dJ(c, b) * mFS(a, c) for c in range(sz(5)))) / par(1)
@table(sz(5), sz(5))
def mH(a: Nat, b: Nat) -> Real:
    return mXL(a, b) - mLL(a, b) / par(1) + sum(dJ(c, a) * mT(c, b) for c in range(sz(5))) - par(3) * sum(mE(c, a) * mE(c, b) for c in range(sz(5)))
assert 0 < par(1) and 0 < par(2) and 0 < par(3) and all(0 < pw(k) for k in range(sz(1)))
assert psd(sz(1), lambda k, l: (1 / pdw(k) if k == l else 0) - iD(k, l) / (4 * pi * par(2)) + sum(dY(k, a) * tU(l, a) for a in range(sz(5))))
assert 110 <= sz(1)

def rk(m: Nat) -> Nat: ...
def ro(m: Nat) -> Nat: ...
def dL(k: Nat, a: Nat, b: Nat) -> Real: ...
def dsc(k: Nat) -> Real: ...
def dbc(k: Nat) -> Real: ...
def dC(p: Nat, a: Nat) -> Real: ...
nn = sz(6)
@table(ro(3), nn, nn)
def hfL(k: Nat, q: Nat, a: Nat) -> Real:
    return dsc(k) * sum(dC(q, b) * dL(k, a, b) for b in range(nn))
@table(nn, nn, rk(0))
def fac0(p: Nat, q: Nat, k: Nat) -> Real:
    return sum(dC(p, a) * hfL(ro(0) + k, q, a) for a in range(nn))
@table(nn, nn, nn, nn)
def zt0(p: Nat, q: Nat, r: Nat, s: Nat) -> Real:
    return sum(fac0(p, q, k) * fac0(r, s, k) for k in range(rk(0))) if r <= p else 0
def zz0(p: Nat, q: Nat, r: Nat, s: Nat) -> Real:
    return zt0(p, q, r, s) if r <= p else zt0(r, s, p, q)
@table(nn, nn, rk(1))
def fac1(p: Nat, q: Nat, k: Nat) -> Real:
    return sum(dC(p, a) * hfL(ro(1) + k, q, a) for a in range(nn))
@table(nn, nn, nn, nn)
def zt1(p: Nat, q: Nat, r: Nat, s: Nat) -> Real:
    return sum(fac1(p, q, k) * fac1(r, s, k) for k in range(rk(1))) if r <= p else 0
def zz1(p: Nat, q: Nat, r: Nat, s: Nat) -> Real:
    return zt1(p, q, r, s) if r <= p else zt1(r, s, p, q)
@table(nn, nn, rk(2))
def fac2(p: Nat, q: Nat, k: Nat) -> Real:
    return sum(dC(p, a) * hfL(ro(2) + k, q, a) for a in range(nn))
@table(nn, nn, nn, nn)
def zt2(p: Nat, q: Nat, r: Nat, s: Nat) -> Real:
    return sum(fac2(p, q, k) * fac2(r, s, k) for k in range(rk(2))) if r <= p else 0
def zz2(p: Nat, q: Nat, r: Nat, s: Nat) -> Real:
    return zt2(p, q, r, s) if r <= p else zt2(r, s, p, q)
def yy(p: Nat, q: Nat, r: Nat, s: Nat) -> Real:
    return zz0(p, r, s, q) - zz1(p, r, s, q) - 2 * zz1(p, s, r, q) + zz2(p, q, r, s)
@table(nn, nn)
def hdA(p: Nat, q: Nat) -> Real:
    return sum((zz0(p, r, q, s) + 3 * zz1(p, r, q, s) - 2 * zz2(r, p, s, q) - 2 * zz2(p, r, q, s) + zz2(r, p, q, s) + zz2(p, r, s, q)) * mFS(r, s) for r in range(nn) for s in range(nn))
def hdB(p: Nat, q: Nat) -> Real:
    return sum(dbc(k) * fac0(p, q, k) for k in range(rk(0)))
cdA = sum(zz2(p, q, r, s) * (4 * mFS(p, r) * mFS(q, s) - 2 * mFS(p, s) * mFS(q, r)) for p in range(nn) for q in range(nn) for r in range(nn) for s in range(nn))
cdB = sum(dbc(k) ** 2 for k in range(rk(0)))

def kb(k: Nat) -> Real: ...
def kd(k: Nat) -> Real: ...
def grd(s: Real, d: Real, k: Nat) -> Real:
    return s * (exp(k * d) - 1)
def kK(r: Real) -> Real:
    return sum(kw(k) * exp(-ga(k) * r ** 2) for k in range(5))
def nU(a: Nat, r: Real) -> Real:
    return par(5) + sum(nw(a, k) * exp(-ga(22 * a + k) * r ** 2) for k in range(22))
def nCell(a: Nat, l: Real, u: Real) -> Real:
    return nU(a, u) * l ** 2 + neps(a) - u
def rCell(l: Real, u: Real) -> Real:
    w = 1 - u * kK(l)
    return min(w, sum(min(kd(k) * exp(-kb(k) * l ** 2), kd(k) * exp(-kb(k) * u ** 2)) for k in range(sz(7) + 1)) * w - u)
assert all(0 <= kw(k) for k in range(5))
assert 0 <= par(5) and 1 <= par(5) * grd(0.00001, 0.00001, 1760000)
assert all(0 <= neps(a) and all(0 <= nw(a, k) for k in range(22)) for a in range(5))
assert all(0 <= nCell(a, grd(0.00001, 0.00001, k), grd(0.00001, 0.00001, k + 1)) for k in range(1760000) for a in range(5))
assert all(0 <= rCell(grd(1, 0.000003, k), grd(1, 0.000003, k + 1)) for k in range(2540000))
assert 2000 <= grd(1, 0.000003, 2540000) and sum(kw(k) / ga(k) for k in range(5)) <= 1000 and kb(0) <= -0.05 and all(kb(0) <= kb(k + 1) for k in range(sz(7))) and 0.001 <= kd(0) - sum(abs(kd(k + 1)) * exp((kb(0) - kb(k + 1)) * 4000000) for k in range(sz(7)))
assert 0 < k2 and all(gla(22 * a + k) == gla(k) for a in range(5) for k in range(5))
eOns = sum(kw(k) * (7.5 + sum(oq(k, a) * exp(-ga(k) * sum((nX(a, t) - nX(b, t)) ** 2 for t in range(3))) * oq(k, b) for a in range(5) for b in range(5)) / 2) for k in range(5))

def ti(a: Nat) -> Nat: ...
def tj(a: Nat) -> Nat: ...
def toff(p: Nat) -> Nat:
    return sum(k + 1 for k in range(p))
nT = toff(nn)
@table(sz(8), sz(8))
def bpk(i: Nat, j: Nat) -> Real:
    return pk(sz(1) + i, sz(1) + j)
@table(sz(8), sz(8))
def bpa(i: Nat, j: Nat) -> Real:
    return ga(sz(1) + i) + ga(sz(1) + j)
@table(sz(8), sz(8), 3)
def bpc(i: Nat, j: Nat, k: Nat) -> Real:
    return pc(sz(1) + i, sz(1) + j, k)
@table(sz(8), sz(8), sz(7) + 1)
def bpv(i: Nat, j: Nat, k: Nat) -> Real:
    return kd(k) * vol(kb(k) + bpa(i, j))
@table(sz(8), sz(8), sz(7) + 1)
def bpe(i: Nat, j: Nat, k: Nat) -> Real:
    return kb(k) * bpa(i, j) / (kb(k) + bpa(i, j))
def bI(i: Nat, j: Nat, k: Nat, l: Nat) -> Real:
    d = sum((bpc(i, j, t) - bpc(k, l, t)) ** 2 for t in range(3))
    return bpk(i, j) * bpk(k, l) * sum(bpv(k, l, t) * ov(bpa(i, j), bpe(k, l, t), d) for t in range(sz(7) + 1))
def bJ(p: Nat, q: Nat, r: Nat, s: Nat) -> Real:
    return sum(fco(p, a) * sum(fco(q, b) * sum(fco(r, c) * sum(fco(s, d) * bI(fidx(p, a), fidx(q, b), fidx(r, c), fidx(s, d)) for d in range(fln(s))) for c in range(fln(r))) for b in range(fln(q))) for a in range(fln(p)))
@table(nT, nT)
def bT(a: Nat, b: Nat) -> Real:
    return bJ(ti(a), tj(a), ti(b), tj(b)) if b <= a else 0
@table(nn, nn)
def tix(p: Nat, q: Nat) -> Nat:
    return toff(p) + q if q <= p else toff(q) + p
def bS(a: Nat, b: Nat) -> Real:
    return bT(a, b) if b <= a else bT(b, a)
def bM(p: Nat, q: Nat, r: Nat, s: Nat) -> Real:
    return bS(tix(p, r), tix(q, s))
def y2(p: Nat, q: Nat, r: Nat, s: Nat) -> Real:
    return yy(p, q, r, s) + yy(q, p, s, r)
def bY0(m: Nat, a: Nat, b: Nat) -> Real:
    return tw(ti(a), tj(a)) * tw(ti(b), tj(b)) * (y2(ti(a), tj(a), ti(b), tj(b)) + sg(m) * y2(ti(a), tj(a), tj(b), ti(b))) / 8
def bG0(m: Nat, a: Nat, b: Nat) -> Real:
    return 2 * (bM(ti(a), tj(a), ti(b), tj(b)) + sg(m) * bM(ti(a), tj(a), tj(b), ti(b)))
@table(nT, 2, nT)
def bG(a: Nat, m: Nat, b: Nat) -> Real:
    return bG0(m, a, b) + 2 * (par(6) if a == b else 0)
@table(nT, 2, nT)
def bY(a: Nat, m: Nat, b: Nat) -> Real:
    return (bY0(m, a, b) + bY0(m, b, a)) / 2
@table(nT, 2, nT)
def bYG(a: Nat, m: Nat, b: Nat) -> Real:
    return sum(bG(a, m, c) * bY(b, m, c) for c in range(nT))
@table(nT, 2, nT)
def bGYG(a: Nat, m: Nat, b: Nat) -> Real:
    return sum(bG(a, m, c) * bYG(b, m, c) for c in range(nT)) if b <= a else 0
assert all(ti(toff(p) + q) == p and tj(toff(p) + q) == q for p in range(nn) for q in range(p + 1))
assert all(ti(a) < nn and tj(a) < nn for a in range(nT))
assert all(fidx(p, a) < sz(2) and 0.1 < ga(sz(1) + fidx(p, a)) for p in range(nn) for a in range(fln(p)))
assert all(-0.1 < kb(k) for k in range(sz(7) + 1))
assert 0 < par(6)
assert all(psd(nT, lambda a, b: bG(a, m, b) - (par(6) if a == b else 0)) for m in range(2))
assert all(psd(nT, lambda a, b: bG(a, m, b) - (bGYG(a, m, b) if b <= a else bGYG(b, m, a))) for m in range(2))

def hC(s: Nat, i: Nat, p: Nat) -> Real: ...
@table(sz(4), sz(4))
def hS(p: Nat, q: Nat) -> Real:
    return gS(sz(3) + p, sz(3) + q)
@table(2, 8, 8)
def hW(s: Nat, i: Nat, j: Nat) -> Real:
    return sum(hC(s, j, p) * sum(hS(p, q) * hC(s, i, q) for q in range(sz(4))) for p in range(sz(4))) - sum(hW(s, k, j) * hW(s, k, i) / hW(s, k, k) for k in range(i))
@table(2, 8, sz(4))
def hU(s: Nat, i: Nat, p: Nat) -> Real:
    return (hC(s, i, p) - sum(hW(s, k, i) / sqrt(hW(s, k, k)) * hU(s, k, p) for k in range(i))) / sqrt(hW(s, i, i))
@table(sz(4), sz(4))
def hPa(p: Nat, q: Nat) -> Real:
    return sum(hU(0, i, p) * hU(0, i, q) for i in range(8))
@table(sz(4), sz(4))
def hPb(p: Nat, q: Nat) -> Real:
    return sum(hU(1, i, p) * hU(1, i, q) for i in range(7))
def hOne(i: Nat, j: Nat) -> Real:
    return pk(i, j) * (vol(ga(i) + ga(j)) * (3 * ga(i) - 2 * ga(i) ** 2 * (sum((pc(i, j, k) - gc(i, k)) ** 2 for k in range(3)) + 3 / (2 * (ga(i) + ga(j))))) - sum(nZ(a) * (2 * pi / (ga(i) + ga(j)) * boys(0, (ga(i) + ga(j)) * sum((pc(i, j, k) - nX(a, k)) ** 2 for k in range(3)))) for a in range(5)))
@table(sz(4), sz(4))
def hpk(p: Nat, q: Nat) -> Real:
    return pk(sz(3) + p, sz(3) + q)
@table(sz(4), sz(4), 3)
def hpc(p: Nat, q: Nat, k: Nat) -> Real:
    return pc(sz(3) + p, sz(3) + q, k)
def hTwo(p: Nat, q: Nat, r: Nat, s: Nat) -> Real:
    return hpk(p, q) * hpk(r, s) * cou(ga(sz(3) + p) + ga(sz(3) + q), ga(sz(3) + r) + ga(sz(3) + s), sum((hpc(p, q, k) - hpc(r, s, k)) ** 2 for k in range(3)))
eNN = sum(nZ(a) * nZ(b) / sqrt(sum((nX(a, k) - nX(b, k)) ** 2 for k in range(3))) for a in range(5) for b in range(a))
eHF = eNN + sum((hPa(p, q) + hPb(p, q)) * hOne(sz(3) + p, sz(3) + q) for p in range(sz(4)) for q in range(sz(4))) + sum(tw(p, q) * sum(tw(r, s) * (((hPa(p, q) + hPb(p, q)) * (hPa(r, s) + hPb(r, s)) - (hPa(p, s) * hPa(q, r) + hPb(p, s) * hPb(q, r) + hPa(p, r) * hPa(q, s) + hPb(p, r) * hPb(q, s)) / 2) * hTwo(p, q, r, s)) for r in range(sz(4)) for s in range(r + 1)) for p in range(sz(4)) for q in range(p + 1)) / 2
assert all(0 < hW(s, i, i) for s in range(2) for i in range(8))
assert eHF <= par(4)

def dM(a: Nat, b: Nat) -> Real: ...
assert nn <= sz(5)
assert psd(sz(5), lambda a, b: dM(a, b))
assert psd(sz(5), lambda a, b: k2 * mH(a, b) + dM(a, b) - ((hdA(a, b) + 2 * hdB(a, b) if b < nn else 0) if a < nn else 0))
assert par(7) <= eNN - eOns - 15 * (k2 * par(0) + 15 * par(5)) - cdA - cdB - 2 * sum(dM(a, b) * mFS(a, b) for a in range(sz(5)) for b in range(sz(5)))

assert par(4) - par(7) < 7.29637
```

The certificate's arrays, by value or by size: sz = [2730, 2102, 540, 2642, 88, 145, 56, 11, 85]; par = [0.15, 0.115, 0.15, 100000000.0, -47.520101848663884, 0.0024, 1e-24, -54.81645939142445]; gla: 2730; gc0: 2730 × 3; pw: 2102; rad: 2102; nw: 5 × 22; kw = [0.01026474271624387, 0.031051369245000102, 0.07387364989908521, 0.10514253717414501, 0.09518392896392149]; oq: 5 × 5; neps = [4.0004e-06, 4.0004e-06, 4.0004e-06, 4.0004e-06, 6.0006e-06]; fln: 56; fidx: 56 × 3; fco: 56 × 3; dF: 145 × 540; dX: 145 × 540; dJ: 145 × 145; dY: 2102 × 145; hC: 2 × 8 × 88; kb: 12; kd: 12; rk = [214, 179, 169]; ro = [0, 214, 393, 562]; dL: 562 × 56 × 56; dsc: 562; dbc: 214; dC: 56 × 56; ti: 1596; tj: 1596; dM: 145 × 145.

## Proof

Comments that start with `-->` or `/->` are Lean's own output: what is new in the first goal and its hypotheses before the next tactic, apart from very long entries. In them, … is a subterm that hasn't changed since that goal or hypothesis was last shown.

```lean
-- Left out here: 1232 repetitive declarations (Config, unit, unitOf, …, add).
section
open MeasureTheory QM Numerics Finset Real
noncomputable section
section
variable {X : Type} [MeasureSpace X] {f g : X → ℝ} {v w : ℝ}
theorem HasI.mul (h : HasI f v) (c : ℝ) : HasI (fun x => c * f x) (c*v) :=
  ⟨h.1.const_mul c, by rw [integral_const_mul, h.2]⟩
theorem HasI.sum {ι : Type} (s : Finset ι) {f : ι → X → ℝ} {v : ι → ℝ} (h : ∀ i ∈ s, HasI (f i) (v i)) :
    HasI (fun x => ∑ i ∈ s, f i x) (∑ i ∈ s, v i) := …  -- left out, as it's much like another proof
theorem HasI.cg (h : HasI f v) (a : ∀ x, f x = g x) (b : v = w) : HasI g w := by
  rwa [← funext a, ← b]
theorem HasI.le (h : HasI f v) (k : HasI g w) (a : ∀ᵐ x, f x ≤ g x) : v ≤ w := by
  rw [← h.2, ← k.2]; exact integral_mono_ae h.1 k.1 a
theorem hasI (f : X → ℝ) (h : Integrable f := by fun_prop) : HasI f (∫ x, f x) := ⟨h, rfl⟩
theorem HasI.bil {ι : Type} (s t : Finset ι) (c d : ι → ℝ) {f g : ι → X → ℝ} {M : ι → ι → ℝ}
    (h : ∀ i ∈ s, ∀ j ∈ t, HasI (fun x => f i x * g j x) (M i j)) :
    HasI (fun x => (∑ i ∈ s, c i * f i x) * ∑ j ∈ t, d j * g j x) (∑ i ∈ s, c i * ∑ j ∈ t, d j * M i j) :=
  (HasI.sum s fun i hi => (HasI.sum t fun j hj => (h i hi j hj).mul (d j)).mul (c i)).cg (fun x => by
    --> ⊢ ∑ i ∈ s, c i * ∑ i_1 ∈ t, d i_1 * (f i x * g i_1 x) = (∑ i ∈ s, c i * f i x) * ∑ j ∈ t, d j * g j x
    rw [sum_mul_sum]; simp only [mul_sum]; exact sum_congr rfl fun _ _ => sum_congr rfl fun _ _ => by ring) rfl
end
macro "sring" : tactic => `(tactic| ((repeat (with_reducible refine Finset.sum_congr rfl fun _ _ => ?_)); ring1))
theorem nsq (x y : Space) : ‖x-y‖^2 = ∑ k, (x k - y k)^2 := by
  simp [EuclideanSpace.norm_sq_eq]
def GG (a : ℝ) (A x : Space) : ℝ := exp (-a * ‖x-A‖^2)
theorem GG_pos (a A x) : 0 < GG a A x := exp_pos _
theorem pcen (a A b B k) : productCentre a A b B k = (a*A k+b*B k)/(a+b) := rfl
theorem GG_mul {a b : ℝ} (h : 0 < a+b) (A B x) : GG a A x * GG b B x =
    exp (-(a*b/(a+b))*‖A-B‖^2) * GG (a+b) (productCentre a A b B) x := by
  simp only [GG, ← exp_add, nsq, Fin.sum_univ_three, pcen]; congr 1; field_simp; ring
theorem GG_trial {a} (h : 0 < a) (A) : Trial (GG a A) := by unfold GG; fun_prop (disch := positivity)
theorem GG_int {a} (h : 0 < a) (A) : HasI (GG a A) (vol a) := by
  have := GG_trial h A
  refine ⟨by fun_prop, ?_⟩
  have := hermiteGauss_gaussian (l := 0) (C := A) (P := A) h le_rfl
  simp only [hermiteGauss_zero, norm_sub_rev A] at this
  simpa [GG, vol, pow_succ _ 2, sq_sqrt (div_pos pi_pos h).le] using this
theorem GG_ov {a b : ℝ} (h : 0 < a+b) (A B) : HasI (fun x => GG a A x * GG b B x) (ov a b (‖A-B‖^2)) :=
  ((GG_int h _).mul _).cg (fun x => (GG_mul h A B x).symm) (by simp only [ov, vol]; /-> ⊢ rexp (-(a * b / (a + b)) * ‖A - B‖ ^ 2) * (π / (a + b) * √(π / (a + b))) = π / (a + b) * √(π / (a + b)) * rexp (-(a * b / (a + b)) * ‖A - B‖ ^ 2) -/ ring)
def gC (i : ℕ) : Space := !₂[gc i 0, gc i 1, gc i 2]
def gg (i : ℕ) : Space → ℝ := GG (ga i) (gC i)
def pC (i j : ℕ) := productCentre (ga i) (gC i) (ga j) (gC j)
theorem ga_pos (i) : 0 < ga i := exp_pos _
theorem ga2 (i j) : 0 < ga i + ga j := add_pos (ga_pos i) (ga_pos j)
theorem gC_ap (i) (k : Fin 3) : gC i k = gc i k := by fin_cases k <;> rfl
theorem pC_ap (i j) (k : Fin 3) : pC i j k = pc i j k := by simp only [pC, pcen, gC_ap, pc]
theorem gd_eq (i j) : ‖gC i - gC j‖^2 = gd i j := by simp only [nsq, gd, gC_ap, sum_range]
@[fun_prop] theorem gg_trial (i) : Trial (gg i) := GG_trial (ga_pos i) _
@[fun_prop] theorem gg_rapid (i) : Rapid (gg i) := by have := gg_trial i; /-> this : Trial (gg i) -/ fun_prop
@[fun_prop] theorem gg_temp (i) : Tempered (gg i) := (gg_trial i).tempered
theorem gg_mul (i j x) : gg i x * gg j x = pk i j * GG (ga i+ga j) (pC i j) x := by
  rw [gg, gg, GG_mul (ga2 i j), gd_eq]; /-> ⊢ rexp (-(ga i * ga j / (ga i + ga j)) * gd i j) * GG (ga i + ga j) (productCentre (ga i) (gC i) (ga j) (gC j)) x = … -/ rfl
theorem gg_S (i j) : HasI (fun x => gg i x * gg j x) (gS i j) := by
  have := GG_ov (ga2 i j) (gC i) (gC j); /-> this : HasI (fun x => GG (ga i) (gC i) x * GG (ga j) (gC j) x) (ov (ga i) (ga j) (‖gC i - gC j‖ ^ 2)) -/ rwa [gd_eq] at this
theorem GG_smooth (a A n) : ContDiff ℝ n (GG a A) :=
  (contDiff_const.mul ((contDiff_id.sub contDiff_const).norm_sq ℝ)).exp
@[fun_prop] theorem GG_diff (a A) : Differentiable ℝ (GG a A) := (GG_smooth a A 1).differentiable (by simp)
theorem nsq_diff (A : Space) : Differentiable ℝ fun x => ‖x-A‖^2 := (differentiable_id.sub_const A).norm_sq ℝ
theorem GG_pd (a A k) : pd (unit k) (GG a A) = fun x => -2*a*(x k-A k)*GG a A x := by
  ext x; unfold GG
  rw [pd_exp ((nsq_diff A x).const_mul _), pd_const_mul, pd_norm_sq]; ring
theorem GG_parts {a} (h : 0 < a) (A k) {u : Space → ℝ} (hu : Trial u) :
    HasI (fun x => (2*a-4*a^2*(x k-A k)^2)*GG a A x*u x) (∫ x, pd (unit k) (GG a A) x * pd (unit k) u x) := by
  have := GG_trial h A
  --> this : Trial (GG a A)
  have := this.tempered
  --> this : Tempered (GG a A)
  refine ⟨by fun_prop, ?_⟩
  --> ⊢ ∫ (x : Space), … x = ∫ (x : Space), …
  rw [GG_pd, by_parts (by fun_prop) hu, ← integral_neg]
  --> ⊢ … = ∫ (a_1 : Space), -(pd (unit k) (fun x => -2 * a * (x.ofLp k - A.ofLp k) * GG a A x) a_1 * u a_1)
  congr 1; ext x
  --> x : Space  ⊢ … = -(pd (unit k) … x * u x)
  rw [pd_mul (by fun_prop) (by fun_prop), GG_pd, pd_const_mul, pd_sub (by fun_prop) (by fun_prop)]
  --> ⊢ … = -((-2 * a * (pd (unit k) (fun x => x.ofLp k) x - pd (unit k) (fun x => A.ofLp k) x) * GG a A x + -2 * a * (x.ofLp k - A.ofLp k) * … x) * u x)
  simp [pd_coord, pd_const]; /-> ⊢ … = -((-(2 * a * GG a A x) + 2 * a * (x.ofLp k - A.ofLp k) * (2 * a * (x.ofLp k - A.ofLp k) * GG a A x)) * u x) -/ ring
theorem GG_lap {a} (h : 0 < a) (A) {u : Space → ℝ} (hu : Trial u) :
    HasI (fun x => (3*a-2*a^2*‖x-A‖^2)*GG a A x*u x) (∑ k, (∫ x, pd (unit k) (GG a A) x * pd (unit k) u x)/2) :=
  (HasI.sum univ fun k _ => (GG_parts h A k hu).mul (1/2)).cg (fun x => by simp only [nsq, Fin.sum_univ_three]; ring) (by sring)
theorem stein {p} (h : 0 < p) (P : Space) (k) (a : ℝ) {f : Space → ℝ} (hf : Tempered f) {v w}
    (h1 : HasI (fun x => f x * GG p P x) v) (h2 : HasI (fun x => pd (unit k) f x * GG p P x) w) :
    HasI (fun x => (x k-a)*f x * GG p P x) ((P k-a)*v+w/(2*p)) := by
  have t := GG_trial h P
  --> t : Trial (GG p P)
  have : HasI (fun x => f x * pd (unit k) (GG p P) x) (-w) := ⟨by fun_prop, by rw [by_parts hf t, h2.2]⟩
  exact ((h1.mul (P k-a)).add (this.mul (-1/(2*p)))).cg (fun x => by rw [GG_pd]; field_simp; ring) (by ring)
theorem stein2 {p} (h : 0 < p) (P : Space) (k) (a : ℝ) {f : Space → ℝ} (hf : Tempered f) (hd : Differentiable ℝ f) {v w z}
    (h1 : HasI (fun x => f x * GG p P x) v) (h2 : HasI (fun x => pd (unit k) f x * GG p P x) w)
    (h3 : HasI (fun x => (x k-a) * pd (unit k) f x * GG p P x) z) :
    HasI (fun x => (x k-a)*((x k-a)*f x) * GG p P x) ((P k-a)*((P k-a)*v+w/(2*p))+(v+z)/(2*p)) :=
  stein h P k a (by fun_prop) (stein h P k a hf h1 h2) ((h1.add h3).cg (fun x => by
    --> ⊢ f x * GG p P x + (x.ofLp k - a) * pd (unit k) f x * GG p P x = pd (unit k) (fun x => (x.ofLp k - a) * f x) x * GG p P x
    rw [pd_mul (by fun_prop) (hd x), pd_sub (by fun_prop) (by fun_prop)]; simp [pd_coord, pd_const]; ring) rfl)
theorem mom2 {p} (h : 0 < p) (P A : Space) : HasI (fun x => ‖x-A‖^2*GG p P x) ((‖P-A‖^2+3/(2*p))*vol p) := by
  have z := (GG_int h P).mul 0
  --> z : HasI (fun x => 0 * GG p P x) (0 * vol p)
  refine (HasI.sum univ fun k _ => stein2 h P k (A k) (f := fun _ => 1) (by fun_prop) (by fun_prop) ((GG_int h P).mul 1)
    (z.cg (by simp [pd_const]) rfl) (z.cg (by simp [pd_const]) rfl)).cg (fun x => ?_) ?_ <;>
  (simp only [nsq, Fin.sum_univ_three]; ring)
theorem mom4 {p} (h : 0 < p) (P A B : Space) : HasI (fun x => ‖x-A‖^2*‖x-B‖^2*GG p P x)
    (((‖P-A‖^2+3/(2*p))*(‖P-B‖^2+3/(2*p))+3/(2*p^2)+(‖P-A‖^2+‖P-B‖^2-‖A-B‖^2)/p)*vol p) := by
  have z := (GG_int h P).mul
  --> z : ∀ (c : ℝ), HasI (fun x => c * GG p P x) (c * vol p)
  have m1 := fun k => stein h P k (B k) (f := fun _ => 1) (by fun_prop) (z 1) ((z 0).cg (by simp [pd_const]) rfl)
  --> m1 : ∀ (k : Fin 3), HasI (fun x => (x.ofLp k - B.ofLp k) * 1 * GG p P x) ((P.ofLp k - B.ofLp k) * (1 * vol p) + 0 * vol p / (2 * p))
  simp only [mul_one] at m1
  --> m1 : ∀ (k : Fin 3), HasI (fun x => (x.ofLp k - B.ofLp k) * GG p P x) …
  have m2 := fun k => stein h P k (A k) (by fun_prop) (m1 k) ((z 1).cg (fun x => by
    --> k : Fin 3;  x : Space  ⊢ 1 * GG p P x = pd (unit k) (fun x => x.ofLp k - B.ofLp k) x * GG p P x
    rw [pd_sub (by fun_prop) (by fun_prop)]; simp [pd_coord, pd_const]) rfl)
  --> m2 : ∀ (k : Fin 3), HasI (fun x => (x.ofLp k - A.ofLp k) * (x.ofLp k - B.ofLp k) * GG p P x) ((P.ofLp k - A.ofLp k) * ((P.ofLp k - B.ofLp k) * (1 * vol p) + 0 * vol p / (2 * p)) + 1 * vol p / (2 * p))
  refine (HasI.sum univ fun k _ => stein2 h P k (A k) (by fun_prop) (nsq_diff B) (mom2 h P B)
    (((m1 k).mul 2).cg (fun x => by rw [pd_norm_sq]; ring) rfl) (((m2 k).mul 2).cg (fun x => by rw [pd_norm_sq]; ring) rfl)).cg (fun x => ?_) ?_ <;>
  (simp only [nsq, Fin.sum_univ_three]; ring)
def DD (f g : Space → ℝ) : ℝ := ∫ x, ∫ y, f x * g y / ‖x-y‖
theorem hc0 (p) (X : Space) : hermiteCoulomb 0 p 0 X = boys 0 (p*‖X‖^2) := …  -- left out, as it's much like another proof
theorem GG_DD {p q} (h : 0 < p) (k : 0 < q) (P Q) : DD (GG p P) (GG q Q) = cou p q (‖P-Q‖^2) := by
  have := hermiteGauss_repulsion (l := 0) (m := 0) (P := P) (Q := Q) h k
  --> this : ∫ (x : Space) (y : Space), hermiteGauss p 0 (P - x) * hermiteGauss q 0 (Q - y) / ‖x - y‖ = 2 * π ^ 2 * √(π / (p + q)) / (p * q) * ((-1) ^ (0 0 + 0 1 + 0 2) * hermiteCoulomb 0 (p * q / (p + q)) (0 + 0) (P - Q))
  simpa [hermiteGauss_zero, hc0, DD, GG, cou, norm_sub_rev] using this
theorem sum_tri (n) (F : ℕ → ℕ → ℝ) (h : ∀ i j, F i j = F j i) :
    ∑ i ∈ range n, ∑ j ∈ range n, F i j = ∑ i ∈ range n, ∑ j ∈ range (i+1), tw i j * F i j := by
  induction n with
  | zero => simp
  | succ n ih =>
    conv_rhs => rw [sum_range_succ, ← ih, sum_range_succ]
    have : ∑ j ∈ range n, tw n j * F n j = ∑ j ∈ range n, 2 * F n j :=
      sum_congr rfl fun j hj => by simp [tw, (mem_range.1 hj).ne']
    rw [this]
    simp [sum_range_succ, sum_add_distrib, h _ n, tw, ← mul_sum]; ring
def nC (a : ℕ) : Space := !₂[nX a 0, nX a 1, nX a 2]
theorem nC_ap (i) (k : Fin 3) : nC i k = nX i k := by fin_cases k <;> rfl
theorem nuc_eq : nuclei = nucleiOf 5 nZ nX := by
  simp [nuclei, nucleiOf, List.range_succ, nZ, nX, sel3]
end
end

-- Module Poi
section
open MeasureTheory QM Numerics Finset Real Filter Topology
noncomputable section
theorem lap_parts {f u : Space → ℝ} (hf : Trial f) (hu : Test u) :
    HasI (fun x => f x * lap u x) (-∑ k, ∫ x, pd (unit k) f x * pd (unit k) u x) := by
  refine (HasI.sum univ fun k _ => hasI (fun x => f x * pd (unit k) (pd (unit k) u) x)).cg (fun x => by simp [lap, mul_sum]) ?_
  --> ⊢ ∑ i, ∫ (x : Space), f x * pd (unit i) (pd (unit i) u) x = -…
  rw [← sum_neg_distrib]; /-> ⊢ … = ∑ x, -∫ (x_1 : Space), pd (unit x) f x_1 * pd (unit x) u x_1 -/ exact sum_congr rfl fun k _ => by_parts hf.tempered (by fun_prop) _
theorem poisson {u : Space → ℝ} (hu : Test u) (A : Space) : ∫ y, lap u y / ‖y-A‖ = -4*π*u A := …  -- left out, as it's proved elsewhere
theorem cou_dual {u r : Space → ℝ} (hu : Test u) (hr : Rapid r) {t : ℝ} (ht : 0 < t) :
    2*(∫ x, r x*u x) - DD r r/(4*π*t) ≤ t*∫ x, gradSq u x := by
  have k (f : Space → ℝ) : ∫ x, ∫ y, f x*(-t*lap u y)/‖x-y‖ = 4*π*t*∫ x, f x*u x := by
    rw [← integral_const_mul]; congr 1; ext x
    --> x : Space  ⊢ ∫ (y : Space), f x * (-t * lap u y) / ‖x - y‖ = 4 * π * t * (f x * u x)
    simp only [mul_div_assoc, integral_const_mul, norm_sub_rev x, poisson hu]; /-> ⊢ f x * (-t * (-4 * π * u x)) = 4 * π * t * (f x * u x) -/ ring
  have := coulomb_tangent_le hr (g := fun y => -t*lap u y) (by fun_prop)
  --> this : (2 * ∫ (x : Space) (y : Space), r x * (-t * lap u y) / ‖x - y‖) - ∫ (x : Space) (y : Space), -t * lap u x * (-t * lap u y) / ‖x - y‖ ≤ ∫ (x : Space) (y : Space), r x * r y / ‖x - y‖
  rw [k, k] at this
  --> this : 2 * (4 * π * t * ∫ (x : Space), r x * u x) - 4 * π * t * ∫ (x : Space), -t * lap u x * u x ≤ …
  have e : ∫ x, -t*lap u x*u x = t*∫ x, gradSq u x := by
    refine (((lap_parts hu.trial hu).mul (-t)).cg (fun x => by ring) ?_).2
    --> ⊢ -t * -∑ k, ∫ (x : Space), pd (unit k) u x * pd (unit k) u x = t * ∫ (x : Space), gradSq u x
    simp only [gradSq, sq]; rw [integral_finsetSum _ fun _ _ => by fun_prop]; /-> ⊢ … = t * ∑ i, ∫ (a : Space), pd (unit i) u a * pd (unit i) u a -/ ring
  rw [e] at this
  --> this : … - 4 * π * t * (t * ∫ (x : Space), gradSq u x) ≤ …
  rw [sub_le_comm, le_div_iff₀ (by positivity), DD]; /-> ⊢ ((2 * ∫ (x : Space), r x * u x) - t * ∫ (x : Space), gradSq u x) * (4 * π * t) ≤ ∫ (x : Space) (y : Space), r x * r y / ‖x - y‖ -/ linarith
end
end

-- Module Oct
def Oct.Facts : Prop :=
  (∀ «i» : ℕ, «i» < (Numerics.«sz» (1 : ℕ)) → (((0 : ℝ) ≤ (Numerics.«rad» «i»)) ∧ ((∀ «k» : ℕ, «k» < (3 : ℕ) → (((|(Numerics.«gc» «i» «k»)|) + (Numerics.«rad» «i»)) ≤ (1200 : ℝ))) ∧ (∀ «m» : ℕ, «m» < (2 : ℕ) → ((-(Numerics.«tau» «m»)) ≤ ((Numerics.«cw» «m» «i») * (Real.exp ((-(Numerics.«ga» «i»)) * ((Numerics.«rad» «i») ^ (2 : ℕ)))))))))) ∧
  (∀ «m» : ℕ, «m» < (2 : ℕ) → ((((Numerics.«goal» «m») + ((Nat.cast (Numerics.«sz» (1 : ℕ)) : ℝ) * (Numerics.«tau» «m»))) ≤ (0 : ℝ)) ∧ ((Numerics.«octo» (45 : ℕ) «m» ((Numerics.«goal» «m») + ((Nat.cast (Numerics.«sz» (1 : ℕ)) : ℝ) * (Numerics.«tau» «m»))) (0 : ℝ) (0 : ℝ) (0 : ℝ) (1200 : ℝ)) = (0 : ℕ)))) ∧
  True
section
open MeasureTheory QM Numerics Finset Real
noncomputable section
theorem lin3 {p q r h : ℝ} (x y z : ℝ) (hp : |p| ≤ h) (hq : |q| ≤ h) (hr : |r| ≤ h) : |x*p+y*q+z*r| ≤ h*(|x|+|y|+|z|) := by
  refine (abs_add_three _ _ _).trans ?_
  simp only [abs_mul]
  calc _ ≤ |x| *h+|y| *h+|z| *h := by gcongr
    _ = _ := by ring
theorem term_low {a p q r h : ℝ} (w x y z : ℝ) (ha : 0 < a) (hp : |p| ≤ h) (hq : |q| ≤ h) (hr : |r| ≤ h) :
    lowv w a x y z h + slop w a x y z h*(x*p+y*q+z*r) ≤ w*exp (-a*((x+p)^2+(y+q)^2+(z+r)^2)) := by
  have s {p : ℝ} (hp : |p| ≤ h) : p^2 ≤ h^2 := sq_le_sq' (abs_le.1 hp).1 (abs_le.1 hp).2
  have e : exp (-a*((x+p)^2+(y+q)^2+(z+r)^2)) = exp (-a*(x^2+y^2+z^2))*exp (-(2*a*(x*p+y*q+z*r))-a*(p^2+q^2+r^2)) := by
    rw [← exp_add]; congr 1; /-> ⊢ -a * … = -a * (x ^ 2 + y ^ 2 + z ^ 2) + … -/ ring
  simp only [lowv, slop]
  split_ifs with h1 h2 h2
  --> h1 : 0 < w;  h2 : 3 * a * h ^ 2 < 1
  --> ⊢ w * rexp (-a * (x ^ 2 + y ^ 2 + z ^ 2)) * (1 - 3 * a * h ^ 2) + -2 * a * w * rexp (-a * (x ^ 2 + y ^ 2 + z ^ 2)) * (x * p + y * q + z * r) ≤ …
  · have : 1-3*a*h^2-2*a*(x*p+y*q+z*r) ≤ exp (-(2*a*(x*p+y*q+z*r))-a*(p^2+q^2+r^2)) :=
      le_trans (by linear_combination a*(s hp+s hq+s hr)) (add_one_le_exp _)
    rw [e]; /-> ⊢ … ≤ w * (rexp (-a * (x ^ 2 + y ^ 2 + z ^ 2)) * rexp (-(2 * a * (x * p + y * q + z * r)) - a * (p ^ 2 + q ^ 2 + r ^ 2))) -/ linear_combination (w*exp (-a*(x^2+y^2+z^2)))*this
  --> h1 : 0 < w;  h2 : ¬3 * a * h ^ 2 < 1
  --> ⊢ 0 + 0 * (x * p + y * q + z * r) ≤ w * rexp (-a * ((x + p) ^ 2 + (y + q) ^ 2 + (z + r) ^ 2))
  · simp only [zero_mul, add_zero]; /-> ⊢ 0 ≤ w * rexp (-a * ((x + p) ^ 2 + (y + q) ^ 2 + (z + r) ^ 2)) -/ positivity
  --> h1 : ¬0 < w;  h2 : 2 * a * h * (|x| + |y| + |z|) < 1
  --> ⊢ w * rexp (-a * (x ^ 2 + y ^ 2 + z ^ 2)) * (1 + 0.75 * (2 * a * h * (|x| + |y| + |z|)) ^ 2) + -2 * a * w * rexp (-a * (x ^ 2 + y ^ 2 + z ^ 2)) * (x * p + y * q + z * r) ≤ …
  · have l : |-(2*a*(x*p+y*q+z*r))| ≤ 2*a*h*(|x|+|y|+|z|) := by
      rw [abs_neg, abs_mul, abs_of_pos (by positivity)]; /-> ⊢ 2 * a * |x * p + y * q + z * r| ≤ 2 * a * h * (|x| + |y| + |z|) -/ linear_combination (2*a)*lin3 x y z hp hq hr
    have b := (le_abs_self _).trans (Real.exp_bound (l.trans h2.le) (n := 2) (by norm_num))
    --> b : rexp (-(2 * a * (x * p + y * q + z * r))) - ∑ m ∈ range 2, (-(2 * a * (x * p + y * q + z * r))) ^ m / ↑m.factorial ≤ |(-(2 * a * (x * p + y * q + z * r)))| ^ 2 * (↑(Nat.succ 2) / (↑(Nat.factorial 2) * ↑2))
    have l2 := pow_le_pow_left₀ (abs_nonneg _) l 2
    --> l2 : |(-(2 * a * (x * p + y * q + z * r)))| ^ 2 ≤ (2 * a * h * (|x| + |y| + |z|)) ^ 2
    have : exp (-(2*a*(x*p+y*q+z*r))-a*(p^2+q^2+r^2)) ≤ 1+ -(2*a*(x*p+y*q+z*r))+0.75*(2*a*h*(|x|+|y|+|z|))^2 := by
      refine (exp_le_exp.2 (sub_le_self _ (by positivity))).trans ?_
      --> ⊢ rexp (-(2 * a * (x * p + y * q + z * r))) ≤ …
      generalize -(2*a*(x*p+y*q+z*r)) = t at *
      --> t : ℝ;  e : … = rexp (-a * (x ^ 2 + y ^ 2 + z ^ 2)) * rexp (t - a * (p ^ 2 + q ^ 2 + r ^ 2))
      --> l : |t| ≤ 2 * a * h * (|x| + |y| + |z|)
      --> b : rexp t - ∑ m ∈ range 2, t ^ m / ↑m.factorial ≤ |t| ^ 2 * (↑(Nat.succ 2) / (↑(Nat.factorial 2) * ↑2))
      --> l2 : |t| ^ 2 ≤ (2 * a * h * (|x| + |y| + |z|)) ^ 2
      --> ⊢ rexp t ≤ 1 + t + 0.75 * (2 * a * h * (|x| + |y| + |z|)) ^ 2
      norm_num [sum_range_succ] at b l2; /-> b : rexp t ≤ t ^ 2 * (3 / 4) + (1 + t);  l2 : t ^ 2 ≤ (2 * a * h * (|x| + |y| + |z|)) ^ 2 -/ linarith
    have := mul_le_mul_of_nonpos_left this (not_lt.1 h1)
    --> this : w * (… + …) ≤ w * rexp (-(2 * a * (x * p + y * q + z * r)) - a * (p ^ 2 + q ^ 2 + r ^ 2))
    rw [e]; linear_combination exp (-a*(x^2+y^2+z^2))*this
  --> h1 : ¬0 < w;  h2 : ¬2 * a * h * (|x| + |y| + |z|) < 1
  --> ⊢ w * rexp (-a * (max (|x| - h) 0 ^ 2 + max (|y| - h) 0 ^ 2 + max (|z| - h) 0 ^ 2)) + 0 * (x * p + y * q + z * r) ≤ …
  · have m {p : ℝ} (x : ℝ) (hp : |p| ≤ h) : max (|x|-h) 0^2 ≤ (x+p)^2 := by
      rw [← sq_abs (x+p)]; refine pow_le_pow_left₀ (le_max_right _ _) (max_le ?_ (abs_nonneg _)) 2
      --> ⊢ |x| - h ≤ |x + p|
      have := abs_sub (x+p) p; rw [add_sub_cancel_right] at this; /-> this : |x| ≤ |x + p| + |p| -/ linarith
    simp only [zero_mul, add_zero]
    --> ⊢ w * rexp (-a * (max (|x| - h) 0 ^ 2 + max (|y| - h) 0 ^ 2 + max (|z| - h) 0 ^ 2)) ≤ w * rexp (-a * ((x + p) ^ 2 + (y + q) ^ 2 + (z + r) ^ 2))
    exact mul_le_mul_of_nonpos_left (exp_le_exp.2 (by linear_combination a*(m x hp+m y hq+m z hr))) (not_lt.1 h1)
theorem tau_pos (m) : 0 < tau m := by unfold tau; /-> ⊢ 0 < if m = 0 then 1e-5 else 1e-7 -/ split_ifs <;> norm_num
theorem far_low (H : Oct.Facts) {m i} (hm : m < 2) (hi : i < sz 1) (X : Space) (k : Fin 3) (h : rad i ≤ |X k-gc i k|) : -tau m ≤ cw m i*gg i X := by
  obtain ⟨a, -, b⟩ := H.1 i hi
  --> a : 0 ≤ rad i;  b : ∀ m < 2, -tau m ≤ cw m i * rexp (-ga i * rad i ^ 2)
  rcases le_total 0 (cw m i) with w | w
  --> w : 0 ≤ cw m i
  · exact (neg_nonpos.2 (tau_pos m).le).trans (mul_nonneg w (GG_pos _ _ _).le)
  --> w : cw m i ≤ 0
  refine (b m hm).trans (mul_le_mul_of_nonpos_left (exp_le_exp.2 ?_) w)
  --> ⊢ -ga i * ‖X - gC i‖ ^ 2 ≤ -ga i * rad i ^ 2
  refine mul_le_mul_of_nonpos_left (pow_le_pow_left₀ a (h.trans ?_) 2) (neg_nonpos.2 (ga_pos i).le)
  --> ⊢ |X.ofLp k - gc i ↑k| ≤ ‖X - gC i‖
  simpa [gC_ap] using PiLp.norm_apply_le (X-gC i) k
theorem cell_low (H : Oct.Facts) {m} (hm : m < 2) (X : Space) {x y z h : ℝ} (a : |X 0-x| ≤ h) (b : |X 1-y| ≤ h) (c : |X 2-z| ≤ h) :
    cell m x y z h - sz 1*tau m ≤ ∑ i ∈ range (sz 1), cw m i*gg i X := by
  let g := fun k t i => if near i x y z h = 0 then 0 else (if near i x y z h = 0 then 0 else slop (cw m i) (ga i) (x-gc i 0) (y-gc i 1) (z-gc i 2) h)*(t-gc i k)
  let v := fun i => if near i x y z h = 0 then 0 else lowv (cw m i) (ga i) (x-gc i 0) (y-gc i 1) (z-gc i 2) h
  have : ∀ i ∈ range (sz 1), v i+(g 0 x i*(X 0-x)+g 1 y i*(X 1-y)+g 2 z i*(X 2-z))-tau m ≤ cw m i*gg i X := by
    intro i hi
    --> i : ℕ;  hi : i ∈ range (sz 1)
    by_cases n : near i x y z h = 0
    --> n : near i x y z h = 0
    · simp only [v, g, if_pos n, zero_mul, add_zero, zero_sub]
      --> ⊢ -tau m ≤ cw m i * gg i X
      have f (k : Fin 3) (t) (a : |X k-t| ≤ h) (b : rad i+h < |t-gc i k|) := far_low H hm (mem_range.1 hi) X k (by
        --> k : Fin 3;  t : (fun x => ℝ) k;  a : |X.ofLp k - t| ≤ h;  b : rad i + h < |t - gc i ↑k|
        --> ⊢ rad i ≤ |X.ofLp k - gc i ↑k|
        linarith [abs_sub_le t (X k) (gc i k), abs_sub_comm t (X k)])
      --> f : ∀ (k : Fin 3) (t : (fun x => ℝ) k), |X.ofLp k - t| ≤ h → rad i + h < |t - gc i ↑k| → -tau m ≤ cw m i * gg i X
      simp only [near] at n; split_ifs at n with p q r
      --> p : rad i + h < |z - gc i 2|;  n : 0 = 0
      exacts [f 2 z c p, f 1 y b q, f 0 x a r]
    --> n : ¬near i x y z h = 0
    · have := term_low (cw m i) (x-gc i 0) (y-gc i 1) (z-gc i 2) (ga_pos i) a b c
      --> this : lowv (cw m i) (ga i) (x - gc i 0) (y - gc i 1) (z - gc i 2) h + slop (cw m i) (ga i) (x - gc i 0) (y - gc i 1) (z - gc i 2) h * ((x - gc i 0) * (X.ofLp 0 - x) + (y - gc i 1) * (X.ofLp 1 - y) + (z - gc i 2) * (X.ofLp 2 - z)) ≤ cw m i * rexp (-ga i * ((x - gc i 0 + (X.ofLp 0 - x)) ^ 2 + (y - gc i 1 + (X.ofLp 1 - y)) ^ 2 + (z - gc i 2 + (X.ofLp 2 - z)) ^ 2))
      have e : ‖X-gC i‖^2 = (x-gc i 0+(X 0-x))^2+(y-gc i 1+(X 1-y))^2+(z-gc i 2+(X 2-z))^2 := by
        rw [nsq]; /-> ⊢ ∑ k, (X.ofLp k - (gC i).ofLp k) ^ 2 = … -/ simp [Fin.sum_univ_three, gC_ap]
      simp only [v, g, if_neg n, gg, GG, e]; linarith [tau_pos m]
  have := sum_le_sum this
  --> this : ∑ i ∈ range (sz 1), (… - tau m) ≤ ∑ i ∈ range (sz 1), cw m i * gg i X
  simp only [sum_sub_distrib, sum_add_distrib, ← sum_mul, sum_const, card_range, nsmul_eq_mul] at this
  --> this : ∑ x ∈ range (sz 1), v x + ((∑ i ∈ range (sz 1), g 0 x i) * (X.ofLp 0 - x) + (∑ i ∈ range (sz 1), g 1 y i) * (X.ofLp 1 - y) + (∑ i ∈ range (sz 1), g 2 z i) * (X.ofLp 2 - z)) - ↑(sz 1) * tau m ≤ ∑ i ∈ range (sz 1), cw m i * gg i X
  have l := (abs_le.1 (lin3 (∑ i ∈ range (sz 1), g 0 x i) (∑ i ∈ range (sz 1), g 1 y i) (∑ i ∈ range (sz 1), g 2 z i) a b c)).1
  --> l : -(h * (|∑ i ∈ range (sz 1), g 0 x i| + |∑ i ∈ range (sz 1), g 1 y i| + |∑ i ∈ range (sz 1), g 2 z i|)) ≤ (∑ i ∈ range (sz 1), g 0 x i) * (X.ofLp 0 - x) + (∑ i ∈ range (sz 1), g 1 y i) * (X.ofLp 1 - y) + (∑ i ∈ range (sz 1), g 2 z i) * (X.ofLp 2 - z)
  have e : cell m x y z h = ∑ i ∈ range (sz 1), v i - h*(|∑ i ∈ range (sz 1), g 0 x i|+|∑ i ∈ range (sz 1), g 1 y i|+|∑ i ∈ range (sz 1), g 2 z i|) := rfl
  linarith
theorem octo_low (H : Oct.Facts) {m} (hm : m < 2) (X : Space) (C d) : ∀ x y z h : ℝ, |X 0-x| ≤ h → |X 1-y| ≤ h → |X 2-z| ≤ h →
    octo d m C x y z h = 0 → C - sz 1*tau m ≤ ∑ i ∈ range (sz 1), cw m i*gg i X := by
  induction d with
  --> ⊢ ∀ (x y z h : ℝ), |X.ofLp 0 - x| ≤ h → |X.ofLp 1 - y| ≤ h → |X.ofLp 2 - z| ≤ h → octo 0 m C x y z h = 0 → …
  | zero => intro x y z h _ _ _ o; rw [octo] at o; /-> x y z h : ℝ;  a✝² : |X.ofLp 0 - x| ≤ h;  a✝¹ : |X.ofLp 1 - y| ≤ h;  a✝ : |X.ofLp 2 - z| ≤ h;  o : (if 0 = 0 then 1 else if C < cell m x y z h then 0 else ∑ k ∈ range 8, octo (0 - 1) m C (x + sg (k / 4) * (h / 2)) (y + sg (k / 2 % 2) * (h / 2)) (z + sg (k % 2) * (h / 2)) (h / 2)) = 0 -/ simp at o
  | succ d ih =>
    --> ih : ∀ (x y z h : ℝ), |X.ofLp 0 - x| ≤ h → |X.ofLp 1 - y| ≤ h → |X.ofLp 2 - z| ≤ h → octo d m C x y z h = 0 → C - ↑(sz 1) * tau m ≤ ∑ i ∈ range (sz 1), cw m i * gg i X
    --> ⊢ ∀ (x y z h : ℝ), |X.ofLp 0 - x| ≤ h → |X.ofLp 1 - y| ≤ h → |X.ofLp 2 - z| ≤ h → octo (d + 1) m C x y z h = 0 → …
    intro x y z h a b c o
    --> x y z h : ℝ;  a : |X.ofLp 0 - x| ≤ h;  b : |X.ofLp 1 - y| ≤ h;  c : |X.ofLp 2 - z| ≤ h
    --> o : octo (d + 1) m C x y z h = 0
    rw [octo, if_neg (by omega)] at o
    --> o : (if C < cell m x y z h then 0 else ∑ k ∈ range 8, octo (d + 1 - 1) m C (x + sg (k / 4) * (h / 2)) (y + sg (k / 2 % 2) * (h / 2)) (z + sg (k % 2) * (h / 2)) (h / 2)) = 0
    split_ifs at o with t
    --> t : C < cell m x y z h;  o : 0 = 0
    · linarith [cell_low H hm X a b c]
    --> t : ¬C < cell m x y z h
    --> o : ∑ k ∈ range 8, octo (d + 1 - 1) m C (x + sg (k / 4) * (h / 2)) (y + sg (k / 2 % 2) * (h / 2)) (z + sg (k % 2) * (h / 2)) (h / 2) = 0
    have s {p x : ℝ} (a : |p-x| ≤ h) : ∃ k < 2, |p-(x+sg k*(h/2))| ≤ h/2 := by
      rw [abs_le] at a
      --> a : -h ≤ p - x ∧ p - x ≤ h
      rcases le_total x p with l | l
      --> l : x ≤ p
      · exact ⟨0, by omega, by rw [abs_le, show sg 0 = 1 by simp [sg]]; /-> ⊢ -(h / 2) ≤ p - (x + 1 * (h / 2)) ∧ p - (x + 1 * (h / 2)) ≤ h / 2 -/ constructor <;> linarith⟩
      --> l : p ≤ x
      · exact ⟨1, by omega, by rw [abs_le, show sg 1 = -1 by simp [sg]]; /-> ⊢ -(h / 2) ≤ p - (x + -1 * (h / 2)) ∧ p - (x + -1 * (h / 2)) ≤ h / 2 -/ constructor <;> linarith⟩
    obtain ⟨i, hi, a⟩ := s a; obtain ⟨j, hj, b⟩ := s b; obtain ⟨k, hk, c⟩ := s c
    --> i : ℕ;  hi : i < 2;  a : |X.ofLp 0 - (x + sg i * (h / 2))| ≤ h / 2;  j : ℕ;  hj : j < 2
    --> b : |X.ofLp 1 - (y + sg j * (h / 2))| ≤ h / 2;  k : ℕ;  hk : k < 2
    --> c : |X.ofLp 2 - (z + sg k * (h / 2))| ≤ h / 2
    have := sum_eq_zero_iff.1 o (4*i+2*j+k) (mem_range.2 (by omega))
    --> this : octo (d + 1 - 1) m C (x + sg ((4 * i + 2 * j + k) / 4) * (h / 2)) (y + sg ((4 * i + 2 * j + k) / 2 % 2) * (h / 2)) (z + sg ((4 * i + 2 * j + k) % 2) * (h / 2)) (h / 2) = 0
    rw [show (4*i+2*j+k)/4 = i by omega, show (4*i+2*j+k)/2%2 = j by omega, show (4*i+2*j+k)%2 = k by omega] at this
    --> this : octo (d + 1 - 1) m C (x + sg i * (h / 2)) (y + sg j * (h / 2)) (z + sg k * (h / 2)) (h / 2) = 0
    exact ih _ _ _ _ a b c this
theorem oct_main (H : Oct.Facts) (m) (hm : m < 2) (X : Space) : goal m ≤ ∑ i ∈ range (sz 1), cw m i*gg i X := by
  obtain ⟨a, b⟩ := H.2.1 m hm
  --> a : goal m + ↑(sz 1) * tau m ≤ 0;  b : octo 45 m (goal m + ↑(sz 1) * tau m) 0 0 0 1200 = 0
  by_cases h : ∀ k, |X k-0| ≤ 1200
  --> h : ∀ (k : Fin 3), |X.ofLp k - 0| ≤ 1200
  · linarith [octo_low H hm X _ _ _ _ _ _ (h 0) (h 1) (h 2) b]
  --> h : ¬∀ (k : Fin 3), |X.ofLp k - 0| ≤ 1200
  obtain ⟨k, h⟩ := not_forall.1 h
  --> k : Fin 3;  h : ¬|X.ofLp k - 0| ≤ 1200
  rw [sub_zero] at h
  --> h : ¬|X.ofLp k| ≤ 1200
  have := sum_le_sum fun i (hi : i ∈ range (sz 1)) => far_low H hm (mem_range.1 hi) X k (by
    --> i : ℕ;  hi : i ∈ range (sz 1)  ⊢ rad i ≤ |X.ofLp k - gc i ↑k|
    linarith [(H.1 i (mem_range.1 hi)).2.1 k k.2, abs_sub_abs_le_abs_sub (X k) (gc i k)])
  --> this : ∑ i ∈ range (sz 1), -tau m ≤ ∑ i ∈ range (sz 1), cw m i * gg i X
  simp only [sum_const, card_range, nsmul_eq_mul] at this; /-> this : ↑(sz 1) * -tau m ≤ ∑ i ∈ range (sz 1), cw m i * gg i X -/ linarith
end
end

-- Module Lin
section
open MeasureTheory QM Numerics Finset Real
noncomputable section
def dt (n : ℕ) (x y : ℕ → ℝ) : ℝ := ∑ i ∈ range n, x i*y i
theorem dt_add (n x) (a b : ℕ → ℝ) : dt n x (fun i => a i+b i) = dt n x a+dt n x b := by simp [dt, mul_add, sum_add_distrib]
theorem dt_sub (n x) (a b : ℕ → ℝ) : dt n x (fun i => a i-b i) = dt n x a-dt n x b := by simp [dt, mul_sub]
theorem dt_mul (n x c) (a : ℕ → ℝ) : dt n x (fun i => c*a i) = c*dt n x a := by simp only [dt, mul_sum]; sring
theorem dt_div (n x c) (a : ℕ → ℝ) : dt n x (fun i => a i/c) = dt n x a/c := by simp only [dt, sum_div]; sring
theorem dt_comm (n x y) : dt n x y = dt n y x := by simp only [dt]; sring
theorem dt_swap (n m x y) (A : ℕ → ℕ → ℝ) : dt n x (fun i => dt m y (A i)) = dt m y fun j => dt n x fun i => A i j := by
  simp only [dt, mul_sum]; rw [sum_comm]; sring
theorem dt_assoc (n m x) (y : ℕ → ℝ) (A : ℕ → ℕ → ℝ) : dt n x (fun i => ∑ j ∈ range m, A i j*y j) = dt m (fun j => dt n x fun i => A i j) y := by
  simp only [dt, mul_sum, sum_mul]; rw [sum_comm]; /-> ⊢ ∑ y_1 ∈ range m, ∑ x_1 ∈ range n, x x_1 * (A x_1 y_1 * y y_1) = ∑ x_1 ∈ range m, ∑ i ∈ range n, x i * A i x_1 * y x_1 -/ sring
theorem dt_gram (n m x) (A B : ℕ → ℕ → ℝ) : dt n x (fun i => dt n x fun j => ∑ c ∈ range m, A i c*B j c) =
    dt m (fun c => dt n x fun i => A i c) (fun c => dt n x fun i => B i c) := by
  rw [← dt_assoc]; congr 1; ext i; /-> i : ℕ  ⊢ (dt n x fun j => ∑ c ∈ range m, A i c * B j c) = ∑ j ∈ range m, A i j * dt n x fun i => B i j -/ exact dt_swap n m x (A i) B
theorem dt_cg {n x} {a b : ℕ → ℝ} (h : ∀ i < n, a i = b i) : dt n x a = dt n x b := sum_congr rfl fun i hi => by rw [h i (mem_range.1 hi)]
theorem dt_psd {n A} (h : psd n A) (x) : 0 ≤ dt n x fun i => dt n x (A i) := by
  refine (psd_reindex h (range n) id (fun _ => mem_range.1) x).trans_eq ?_
  simp only [dt, mul_sum, id]; sring
def cb (n : ℕ) (c : ℕ → ℝ) (f : ℕ → Space → ℝ) (x : Space) : ℝ := ∑ i ∈ range n, c i*f i x
theorem cb_trial (n c) {f} (h : ∀ i, Trial (f i)) : Trial (cb n c f) := by unfold cb; fun_prop
def ip (f g : Space → ℝ) : ℝ := ∫ x, f x*g x
theorem ip_comm (f g) : ip f g = ip g f := by simp only [ip, mul_comm]
theorem ip_has {f g : Space → ℝ} (a : Trial f) (b : Trial g) : HasI (fun x => f x*g x) (ip f g) := hasI _
theorem ip_r (n c) {f g} (a : Trial g) (h : ∀ i, Trial (f i)) : ip g (cb n c f) = dt n c fun i => ip g (f i) :=
  ((HasI.sum (range n) fun i _ => (ip_has a (h i)).mul (c i)).cg (fun x => by simp only [cb, mul_sum]; sring) rfl).2
theorem ip_l (n c) {f g} (a : Trial g) (h : ∀ i, Trial (f i)) : ip (cb n c f) g = dt n c fun i => ip (f i) g := by
  simp only [ip_comm _ g, ip_r n c a h]
theorem ip_cb (n c d) {f g} (a : ∀ i, Trial (f i)) (b : ∀ i, Trial (g i)) {M : ℕ → ℕ → ℝ} (h : ∀ i j, ip (f i) (g j) = M i j) :
    ip (cb n c f) (cb n d g) = dt n c fun i => dt n d (M i) := by
  simp only [ip_l n c (cb_trial n d b) a, ip_r n d (a _) b, h]
theorem DD_cb (n m c d) {f g} (a : ∀ i, Trial (f i)) (b : ∀ i, Trial (g i)) {M : ℕ → ℕ → ℝ} (h : ∀ i j, DD (f i) (g j) = M i j) :
    DD (cb n c f) (cb m d g) = dt n c fun i => dt m d (M i) := by
  simp only [dt, ← h]; /-> ⊢ DD (cb n c f) (cb m d g) = ∑ x ∈ range n, c x * ∑ x_1 ∈ range m, d x_1 * DD (f x) (g x_1) -/ exact repulsion_sum_sum _ _ c d (fun i _ => by have := a i; fun_prop) (fun i _ => by have := b i; /-> i : ℕ;  x✝ : i ∈ range m;  this : Trial (g i)  ⊢ Rapid (g i) -/ fun_prop)
theorem DD_comm {f g : Space → ℝ} (a : Rapid f) (b : Rapid g) : DD f g = DD g f :=
  (posKernel_coulomb (u := fun t : Bool => cond t f g) (fun t => by cases t <;> assumption)).symm true false
theorem DD_sub {f g : Space → ℝ} (a : Rapid f) (b : Rapid g) : DD (fun x => f x-g x) (fun x => f x-g x) = DD f f-2*DD f g+DD g g := by
  have r : ∀ t ∈ (univ : Finset Bool), Rapid (cond t f g) := fun t _ => by cases t <;> assumption
  have := repulsion_sum_sum _ _ (fun t => cond t 1 (-1)) (fun t => cond t 1 (-1)) r r
  --> this : ∫ (x : Space) (y : Space), ((∑ i, (bif i then 1 else -1) * (bif i then f else g) x) * ∑ j, (bif j then 1 else -1) * (bif j then f else g) y) / ‖x - y‖ = ∑ i, (bif i then 1 else -1) * ∑ j, (bif j then 1 else -1) * ∫ (x : Space) (y : Space), (bif i then f else g) x * (bif j then f else g) y / ‖x - y‖
  simp only [Fintype.sum_bool, cond_true, cond_false, one_mul, neg_mul, ← sub_eq_add_neg] at this
  --> this : ∫ (x : Space) (y : Space), (f x - g x) * (f y - g y) / ‖x - y‖ = ((∫ (x : Space) (y : Space), f x * f y / ‖x - y‖) - ∫ (x : Space) (y : Space), f x * g y / ‖x - y‖) - ((∫ (x : Space) (y : Space), g x * f y / ‖x - y‖) - ∫ (x : Space) (y : Space), g x * g y / ‖x - y‖)
  have c := DD_comm a b
  --> c : DD f g = DD g f
  simp only [DD] at *; /-> c : ∫ (x : Space) (y : Space), f x * g y / ‖x - y‖ = ∫ (x : Space) (y : Space), g x * f y / ‖x - y‖  ⊢ ∫ (x : Space) (y : Space), (f x - g x) * (f y - g y) / ‖x - y‖ = ((∫ (x : Space) (y : Space), f x * f y / ‖x - y‖) - 2 * ∫ (x : Space) (y : Space), f x * g y / ‖x - y‖) + ∫ (x : Space) (y : Space), g x * g y / ‖x - y‖ -/ linarith
end
end

-- Module OB
def OB.Facts : Prop :=
  (((0 : ℝ) < (Numerics.«par» (1 : ℕ))) ∧ (((0 : ℝ) < (Numerics.«par» (2 : ℕ))) ∧ (((0 : ℝ) < (Numerics.«par» (3 : ℕ))) ∧ (∀ «k» : ℕ, «k» < (Numerics.«sz» (1 : ℕ)) → ((0 : ℝ) < (Numerics.«pw» «k»)))))) ∧
  (Numerics.psd (Numerics.«sz» (1 : ℕ)) fun «k» «l» : ℕ => (((if («k» = «l») then ((1 : ℝ) / (Numerics.«pdw» «k»)) else (0 : ℝ)) - ((Numerics.«iD» «k» «l») / (((4 : ℝ) * Real.pi) * (Numerics.«par» (2 : ℕ))))) + (∑ «a» ∈ Finset.range (Numerics.«sz» (5 : ℕ)), ((Numerics.«dY» «k» «a») * (Numerics.«tU» «l» «a»))))) ∧
  ((110 : ℕ) ≤ (Numerics.«sz» (1 : ℕ))) ∧
  True
section
open MeasureTheory QM Numerics Finset Real
noncomputable section
def vv : Space → ℝ := cb 110 vw gg
@[fun_prop] theorem vv_temp : Tempered vv := (cb_trial _ _ gg_trial).tempered
def VV (x : Space) := par 0+vv x
theorem VV_w : Weight VV := by unfold VV; /-> ⊢ Weight fun x => par 0 + vv x -/ fun_prop
def Lg (i : ℕ) (x : Space) := (ts0 i+ts1 i*‖x-gC i‖^2+vv x)*gg i x
theorem Lg_trial (i) : Trial (Lg i) := by unfold Lg; /-> ⊢ Trial fun x => (ts0 i + ts1 i * ‖x - gC i‖ ^ 2 + vv x) * gg i x -/ fun_prop
theorem Lg_form (i) {u} (hu : Trial u) : form₁ VV (gg i) u = ip (Lg i) u := by
  have := VV_w
  --> this : Weight VV
  rw [form₁_eq VV_w (gg_trial i) hu]
  --> ⊢ ∑ k, (∫ (x : Space), pd (unit k) (gg i) x * pd (unit k) u x) / 2 + ∫ (x : Space), VV x * (gg i x * u x) = ip (Lg i) u
  exact (((GG_lap (ga_pos i) (gC i) hu).add (hasI fun x => VV x*(gg i x*u x))).cg (fun x => by simp only [Lg, VV, ts0, ts1, gg]; ring) rfl).2.symm
theorem iV_has (i j s t) : HasI (fun x => (s+t*‖x-gC i‖^2)*vv x*(gg i x*gg j x)) (iV i j s t) := by
  have p := fun k => add_pos (ga2 i j) (ga_pos k)
  --> p : ∀ (k : ℕ), 0 < ga i + ga j + ga k
  refine ((HasI.sum (range 110) fun k _ => (((GG_int (p k) (productCentre (ga i+ga j) (pC i j) (ga k) (gC k))).mul s).add ((mom2 (p k) (productCentre (ga i+ga j) (pC i j) (ga k) (gC k)) (gC i)).mul t)).mul
    (vw k*exp (-((ga i+ga j)*ga k/(ga i+ga j+ga k))*‖pC i j-gC k‖^2))).mul (pk i j)).cg (fun x => ?_) ?_
  --> x : Space
  --> ⊢ pk i j * ∑ i_1 ∈ range 110, vw i_1 * rexp (-((ga i + ga j) * ga i_1 / (ga i + ga j + ga i_1)) * ‖pC i j - gC i_1‖ ^ 2) * (s * GG (ga i + ga j + ga i_1) (productCentre (ga i + ga j) (pC i j) (ga i_1) (gC i_1)) x + t * (‖x - gC i‖ ^ 2 * GG (ga i + ga j + ga i_1) (productCentre (ga i + ga j) (pC i j) (ga i_1) (gC i_1)) x)) = …
  · rw [gg_mul]; simp only [vv, cb, mul_sum, sum_mul]; refine sum_congr rfl fun k _ => ?_
    --> k : ℕ;  x✝ : k ∈ range 110
    --> ⊢ pk i j * (vw k * rexp (-((ga i + ga j) * ga k / (ga i + ga j + ga k)) * ‖pC i j - gC k‖ ^ 2) * (s * GG (ga i + ga j + ga k) (productCentre (ga i + ga j) (pC i j) (ga k) (gC k)) x + t * (‖x - gC i‖ ^ 2 * GG (ga i + ga j + ga k) (productCentre (ga i + ga j) (pC i j) (ga k) (gC k)) x))) = (s + t * ‖x - gC i‖ ^ 2) * (vw k * gg k x) * (pk i j * GG (ga i + ga j) (pC i j) x)
    unfold gg; /-> ⊢ … = (s + t * ‖x - gC i‖ ^ 2) * (vw k * GG (ga k) (gC k) x) * … -/ linear_combination (-pk i j*vw k*(s+t*‖x-gC i‖^2))*GG_mul (p k) (pC i j) (gC k) x
  --> ⊢ pk i j * ∑ i_1 ∈ range 110, vw i_1 * rexp (-((ga i + ga j) * ga i_1 / (ga i + ga j + ga i_1)) * ‖pC i j - gC i_1‖ ^ 2) * (s * vol (ga i + ga j + ga i_1) + t * ((‖productCentre (ga i + ga j) (pC i j) (ga i_1) (gC i_1) - gC i‖ ^ 2 + 3 / (2 * (ga i + ga j + ga i_1))) * vol (ga i + ga j + ga i_1))) = iV i j s t
  · simp only [iV]; refine congrArg _ (sum_congr rfl fun k _ => ?_)
    --> k : ℕ;  x✝ : k ∈ range 110  ⊢ (long)
    simp only [nsq, pcen, pC_ap, gC_ap, sum_range, ov, vol]; ring
theorem iVV_has (i j) : HasI (fun x => vv x*vv x*(gg i x*gg j x)) (iVV i j) := by
  refine ((HasI.sum (range 110) fun k _ => HasI.sum (range (k+1)) fun l _ => (GG_ov (add_pos (ga2 i j) (ga2 k l)) (pC i j) (pC k l)).mul (vvw k l)).mul (pk i j)).cg (fun x => ?_) ?_
  --> x : Space
  --> ⊢ pk i j * ∑ i_1 ∈ range 110, ∑ i_2 ∈ range (i_1 + 1), vvw i_1 i_2 * (GG (ga i + ga j) (pC i j) x * GG (ga i_1 + ga i_2) (pC i_1 i_2) x) = vv x * vv x * (gg i x * gg j x)
  · rw [gg_mul, vv, cb, sum_mul_sum, sum_tri 110 _ fun _ _ => mul_comm _ _]
    --> ⊢ … = (∑ i ∈ range 110, ∑ j ∈ range (i + 1), tw i j * (vw i * gg i x * (vw j * gg j x))) * (pk i j * GG (ga i + ga j) (pC i j) x)
    simp only [mul_sum, sum_mul]; refine sum_congr rfl fun k _ => sum_congr rfl fun l _ => ?_
    --> k : ℕ;  x✝¹ : k ∈ range 110;  l : ℕ;  x✝ : l ∈ range (k + 1)
    --> ⊢ pk i j * (vvw k l * (GG (ga i + ga j) (pC i j) x * GG (ga k + ga l) (pC k l) x)) = tw k l * (vw k * gg k x * (vw l * gg l x)) * …
    unfold vvw; /-> ⊢ pk i j * (tw k l * vw k * vw l * pk k l * …) = … -/ linear_combination (-pk i j*tw k l*vw k*vw l*GG (ga i+ga j) (pC i j) x)*gg_mul k l x
  --> ⊢ pk i j * ∑ i_1 ∈ range 110, ∑ i_2 ∈ range (i_1 + 1), vvw i_1 i_2 * ov (ga i + ga j) (ga i_1 + ga i_2) (‖pC i j - pC i_1 i_2‖ ^ 2) = iVV i j
  · simp only [nsq, Fin.sum_univ_three, pC_ap]; simp only [sq]; /-> ⊢ pk i j * ∑ x ∈ range 110, ∑ x_1 ∈ range (x + 1), vvw x x_1 * ov (ga i + ga j) (ga x + ga x_1) ((pc i j ↑0 - pc x x_1 ↑0) * (pc i j ↑0 - pc x x_1 ↑0) + (pc i j ↑1 - pc x x_1 ↑1) * (pc i j ↑1 - pc x x_1 ↑1) + (pc i j ↑2 - pc x x_1 ↑2) * (pc i j ↑2 - pc x x_1 ↑2)) = iVV i j -/ rfl
theorem pdi_eq (i j k) : ‖pC i j-gC k‖^2 = pdi i j k := by simp only [nsq, pdi, pC_ap, gC_ap, sum_range]
theorem iH_eq (i j) : ip (gg j) (Lg i) = iH i j :=
  ((((((GG_int (ga2 i j) (pC i j)).mul (ts0 i)).add ((mom2 (ga2 i j) (pC i j) (gC i)).mul (ts1 i))).mul (pk i j)).add (iV_has i j 1 0)).cg
    (fun x => by unfold Lg; linear_combination -(ts0 i+ts1 i*‖x-gC i‖^2)*gg_mul i j x) (by simp only [iH, pdi_eq]; ring)).2
theorem iHH_eq (i j) : ip (Lg i) (Lg j) = iHH i j := by
  have m := mom2 (ga2 i j) (pC i j)
  --> m : ∀ (A : Space), HasI (fun x => ‖x - A‖ ^ 2 * GG (ga i + ga j) (pC i j) x) ((‖pC i j - A‖ ^ 2 + 3 / (2 * (ga i + ga j))) * vol (ga i + ga j))
  have a := ((((GG_int (ga2 i j) (pC i j)).mul (ts0 i*ts0 j)).add ((m (gC i)).mul (ts1 i*ts0 j))).add ((m (gC j)).mul (ts0 i*ts1 j))).add ((mom4 (ga2 i j) (pC i j) (gC i) (gC j)).mul (ts1 i*ts1 j))
  exact (((((a.mul (pk i j)).add (iV_has i j (ts0 i) (ts1 i))).add (iV_has j i (ts0 j) (ts1 j))).add (iVV_has i j)).cg
    (fun x => by unfold Lg; linear_combination -(ts0 i+ts1 i*‖x-gC i‖^2)*(ts0 j+ts1 j*‖x-gC j‖^2)*gg_mul i j x) (by simp only [iHH, pdi_eq, gd_eq]; ring)).2
theorem iD_eq (i j) : DD (gg i) (gg j) = iD i j := by rw [iD, ← gd_eq]; /-> ⊢ DD (gg i) (gg j) = cou (ga i) (ga j) (‖gC i - gC j‖ ^ 2) -/ exact GG_DD (ga_pos i) (ga_pos j) _ _
def fF (a) := cb (sz 2) (Fc a) fun i => gg (sz 1+i)
def fX (a) := cb (sz 2) (dX a) fun i => gg (sz 1+i)
def fL (a) := cb (sz 2) (dX a) fun i => Lg (sz 1+i)
theorem chT (i) : Trial (gg (sz 1+i)) := gg_trial _
theorem lhT (i) : Trial (Lg (sz 1+i)) := Lg_trial _
@[fun_prop] theorem fF_t (a) : Trial (fF a) := cb_trial _ _ chT
@[fun_prop] theorem fF_r (a) : Rapid (fF a) := by have := fF_t a; /-> this : Trial (fF a) -/ fun_prop
theorem fX_t (a) : Trial (fX a) := cb_trial _ _ chT
theorem fL_t (a) : Trial (fL a) := cb_trial _ _ lhT
theorem tM0 (i j) : ip (gg (sz 1+i)) (gg (sz 1+j)) = tM i j 0 := (gg_S _ _).2.trans (by simp [tM])
theorem tM1 (i j) : ip (gg (sz 1+i)) (Lg (sz 1+j)) = tM i j 1 := by simp [tM, iH_eq]
theorem tM2 (i j) : ip (Lg (sz 1+i)) (Lg (sz 1+j)) = tM i j 2 := by
  by_cases h : j ≤ i
  --> h : j ≤ i
  · simp [tM, tHH, h, iHH_eq]
  --> h : ¬j ≤ i
  · rw [ip_comm]; /-> ⊢ ip (Lg (sz 1 + j)) (Lg (sz 1 + i)) = tM i j 2 -/ simp [tM, tHH, h, iHH_eq, (not_le.1 h).le]
theorem eFS (a b) : ip (fF a) (fF b) = mFS a b := ip_cb _ _ _ chT chT tM0
theorem eFX (a b) : ip (fF a) (fX b) = mFX a b := ip_cb _ _ _ chT chT tM0
theorem eFL (a b) : ip (fF a) (fL b) = mFL a b := ip_cb _ _ _ chT lhT tM1
theorem eXL (a b) : ip (fX a) (fL b) = mXL a b := ip_cb _ _ _ chT lhT tM1
theorem eLL (a b) : ip (fL a) (fL b) = mLL a b := ip_cb _ _ _ lhT lhT tM2
theorem eFD (a b) : DD (fF a) (fF b) = mFD a b := DD_cb _ _ _ _ chT chT (M := fun i j => tM i j 3) (by simp [tM, iD_eq])
theorem eGF (k a) : DD (gg k) (fF a) = tGF k a := by
  have := DD_cb 1 (sz 2) (fun _ => 1) (Fc a) (fun _ => gg_trial k) chT fun _ _ => iD_eq _ _
  --> this : DD (cb 1 (fun x => 1) fun x => gg k) (cb (sz 2) (Fc a) fun i => gg (sz 1 + i)) = dt 1 (fun x => 1) fun i => dt (sz 2) (Fc a) fun x => iD k (sz 1 + x)
  rw [show cb 1 (fun _ => 1) (fun _ => gg k) = gg k by ext; simp [cb]] at this
  --> this : DD (gg k) … = …
  simpa [dt, tGF, tD, fF] using this
theorem poin1 (i) {u} (hu : Trial u) : 2*ga i*(∫ x, gg i x*u x^2) - 2*ga i/vol (ga i)*ip (gg i) u^2 ≤ ∫ x, gg i x*gradSq u x := by
  have p := ga_pos i
  --> p : 0 < ga i
  have := gaussian_poincare p (gC i) 1 hu
  --> this : (2 * ga i * ↑1 * ∫ (x : Space), rexp (-ga i * ‖x - gC i‖ ^ 2) * u x ^ 2) - ∑ m ∈ shellsBelow 1, 2 * ga i * (↑1 - ↑(m 0) - ↑(m 1) - ↑(m 2)) * (∫ (x : Space), oscillatorState (fun x => ga i) (gC i) m x * rexp (-(ga i / 2) * ‖x - gC i‖ ^ 2) * u x) ^ 2 ≤ ∫ (x : Space), rexp (-ga i * ‖x - gC i‖ ^ 2) * gradSq u x
  have e (x) : oscillatorState (fun _ => ga i) (gC i) ![0,0,0] x*exp (-(ga i/2)*‖x-gC i‖^2)*u x = √(√(ga i/π))^3*(gg i x*u x) := by
    have : gg i x = (∏ k, exp (-(ga i/2)*(x k-gC i k)^2))*exp (-(ga i/2)*‖x-gC i‖^2) := by
      rw [← exp_sum, ← mul_sum, ← nsq, ← exp_add, gg, GG]; congr 1; /-> ⊢ -ga i * ‖x - gC i‖ ^ 2 = -(ga i / 2) * ‖x - gC i‖ ^ 2 + -(ga i / 2) * ‖x - gC i‖ ^ 2 -/ ring
    rw [this]; simp [oscillatorState, oscillatorMode, Fin.prod_univ_three]; ring
  --> e : ∀ (x : Space), oscillatorState (fun x => ga i) (gC i) ![0, 0, 0] x * rexp (-(ga i / 2) * ‖x - gC i‖ ^ 2) * u x = √√(ga i / π) ^ 3 * (gg i x * u x)
  have v : (√(√(ga i/π))^3)^2 = 1/vol (ga i) := by
    rw [pow_right_comm, sq_sqrt (sqrt_nonneg _), pow_succ, sq_sqrt (by positivity), vol, one_div, mul_inv, ← sqrt_inv, inv_div]
  simp only [sum_shellsBelow, sum_range_one, Nat.sub_zero, e, integral_const_mul, mul_pow, v] at this
  --> this : … - 2 * ga i * (↑1 - ↑(![0, 0, 0] 0) - ↑(![0, 0, 0] 1) - ↑(![0, 0, 0] 2)) * (1 / vol (ga i) * (∫ (a : Space), gg i a * u a) ^ 2) ≤ …
  refine le_trans (le_of_eq ?_) this
  --> ⊢ … = (2 * ga i * ↑1 * ∫ (x : Space), rexp (-ga i * ‖x - gC i‖ ^ 2) * u x ^ 2) - 2 * ga i * (↑1 - ↑(![0, 0, 0] 0) - ↑(![0, 0, 0] 1) - ↑(![0, 0, 0] 2)) * (1 / vol (ga i) * (∫ (a : Space), gg i a * u a) ^ 2)
  simp [ip, gg, GG]; /-> ⊢ 2 * ga i / vol (ga i) * (∫ (x : Space), rexp (-(ga i * ‖x - gC i‖ ^ 2)) * u x) ^ 2 = 2 * ga i * ((vol (ga i))⁻¹ * (∫ (x : Space), rexp (-(ga i * ‖x - gC i‖ ^ 2)) * u x) ^ 2) -/ ring
theorem base_test (O : Oct.Facts) (H : OB.Facts) {u} (hu : Test u) :
    par 1*(∫ x, u x^2) - ∑ a ∈ range (sz 5), par 3*ip (fF a) u^2 ≤ form₁ VV u u := by
  obtain ⟨⟨-, h2, h3, hp⟩, P, hn, -⟩ := H
  --> h2 : 0 < par 2;  h3 : 0 < par 3;  hp : ∀ k < sz 1, 0 < pw k
  --> P : psd (sz 1) fun k l => (if k = l then 1 / pdw k else 0) - iD k l / (4 * π * par 2) + ∑ a ∈ range (sz 5), dY k a * tU l a
  --> hn : 110 ≤ sz 1
  have tu := hu.trial
  --> tu : Trial u
  have := VV_w
  --> this : Weight VV
  obtain ⟨z, hz⟩ : ∃ z : ℕ → ℝ, ∀ k, z k = pdw k*ip (gg k) u := ⟨_, fun _ => rfl⟩
  have a := (HasI.sum (range (sz 1)) fun i _ => (hasI fun x => gg i x*gradSq u x).mul (pw i)).le ((hasI fun x => gradSq u x).mul (1/2-par 2)) (.of_forall fun x => by
    --> x : Space  ⊢ ∑ i ∈ range (sz 1), pw i * (gg i x * gradSq u x) ≤ (1 / 2 - par 2) * gradSq u x
    have := oct_main O 0 (by omega) x
    --> this : goal 0 ≤ ∑ i ∈ range (sz 1), cw 0 i * gg i x
    simp only [goal, cw, if_true, neg_mul, sum_neg_distrib] at this
    --> this : par 2 - 0.5 ≤ -∑ x_1 ∈ range (sz 1), pw x_1 * gg x_1 x
    simp only [← mul_assoc, ← sum_mul]
    --> ⊢ (∑ i ∈ range (sz 1), pw i * gg i x) * gradSq u x ≤ (1 / 2 - par 2) * gradSq u x
    exact mul_le_mul_of_nonneg_right (by linarith) (by unfold gradSq; /-> ⊢ 0 ≤ ∑ k, pd (unit k) u x ^ 2 -/ positivity))
  --> a : ∑ i ∈ range (sz 1), pw i * ∫ (x : Space), gg i x * gradSq u x ≤ (1 / 2 - par 2) * ∫ (x : Space), gradSq u x
  have b := ((hasI fun x => u x^2).mul (par 1)).le ((HasI.sum (range (sz 1)) fun i _ => (hasI fun x => gg i x*u x^2).mul (2*ga i*pw i)).add (hasI fun x => VV x*u x^2)) (.of_forall fun x => by
    --> x : Space
    --> ⊢ par 1 * u x ^ 2 ≤ ∑ i ∈ range (sz 1), 2 * ga i * pw i * (gg i x * u x ^ 2) + VV x * u x ^ 2
    have := oct_main O 1 (by omega) x
    --> this : goal 1 ≤ ∑ i ∈ range (sz 1), cw 1 i * gg i x
    simp only [goal, cw, one_ne_zero, if_false, add_mul, sum_add_distrib, ite_mul, zero_mul, ← sum_filter] at this
    --> this : par 1 - par 0 ≤ ∑ x_1 ∈ range (sz 1), 2 * ga x_1 * pw x_1 * gg x_1 x + ∑ a ∈ range (sz 1) with a < 110, vw a * gg a x
    rw [show (range (sz 1)).filter (· < 110) = range 110 by ext; simp; omega] at this
    --> this : par 1 - par 0 ≤ ∑ x_1 ∈ range (sz 1), 2 * ga x_1 * pw x_1 * gg x_1 x + ∑ a ∈ range 110, vw a * gg a x
    simp only [← mul_assoc, ← sum_mul, ← add_mul, VV, vv, cb]
    --> ⊢ par 1 * u x ^ 2 ≤ (∑ i ∈ range (sz 1), 2 * ga i * pw i * gg i x + (par 0 + ∑ i ∈ range 110, vw i * gg i x)) * u x ^ 2
    exact mul_le_mul_of_nonneg_right (by linarith) (sq_nonneg _))
  --> b : par 1 * ∫ (x : Space), u x ^ 2 ≤ (∑ i ∈ range (sz 1), 2 * ga i * pw i * ∫ (x : Space), gg i x * u x ^ 2) + ∫ (x : Space), VV x * u x ^ 2
  have c : ∑ i ∈ range (sz 1), 2*ga i*pw i*(∫ x, gg i x*u x^2) - dt (sz 1) z (fun i => ip (gg i) u) ≤ ∑ i ∈ range (sz 1), pw i*∫ x, gg i x*gradSq u x := by
    rw [dt, ← sum_sub_distrib]; refine sum_le_sum fun i hi => ?_
    --> i : ℕ;  hi : i ∈ range (sz 1)
    --> ⊢ (2 * ga i * pw i * ∫ (x : Space), gg i x * u x ^ 2) - z i * ip (gg i) u ≤ …
    have := hp i (mem_range.1 hi)
    --> this : 0 < pw i
    rw [hz, pdw]; /-> ⊢ … - 2 * ga i * pw i / vol (ga i) * ip (gg i) u * ip (gg i) u ≤ … -/ linear_combination pw i*poin1 i tu
  have q := dt_psd P z
  --> q : 0 ≤ dt (sz 1) z fun i => dt (sz 1) z fun l => (if i = l then 1 / pdw i else 0) - iD i l / (4 * π * par 2) + ∑ a ∈ range (sz 5), dY i a * tU l a
  simp only [dt_add, dt_sub, dt_div, dt_gram] at q
  --> q : 0 ≤ (dt (sz 1) z fun i => dt (sz 1) z fun i_1 => if i = i_1 then 1 / pdw i else 0) - (dt (sz 1) z fun i => dt (sz 1) z (iD i)) / (4 * π * par 2) + dt (sz 5) (fun c => dt (sz 1) z fun i => dY i c) fun c => dt (sz 1) z fun i => tU i c
  have e : dt (sz 1) z (fun k => dt (sz 1) z fun l => if k = l then 1/pdw k else 0) = dt (sz 1) z (fun i => ip (gg i) u) := dt_cg fun k hk => by
    --> k : ℕ;  hk : k < sz 1  ⊢ (dt (sz 1) z fun l => if k = l then 1 / pdw k else 0) = ip (gg k) u
    have : pdw k ≠ 0 := by have := hp k hk; have := ga_pos k; unfold pdw vol; /-> this✝ : 0 < pw k;  this : 0 < ga k  ⊢ 2 * ga k * pw k / (π / ga k * √(π / ga k)) ≠ 0 -/ positivity
    simp [dt, hk, hz]; /-> ⊢ pdw k * ip (gg k) u * (pdw k)⁻¹ = ip (gg k) u -/ field_simp
  rw [e] at q
  --> q : 0 ≤ (dt (sz 1) z fun i => ip (gg i) u) - … + …
  simp only [tU, dt_sub, dt_div, dt_mul, dt_assoc] at q
  --> q : 0 ≤ … + (((2 * dt (sz 5) … fun i => dt (sz 1) z fun i_1 => tGF i_1 i) - dt (sz 5) (fun c => dt (sz 1) z fun i => dY i c) fun i => dt (sz 5) (fun c => dt (sz 1) z fun i => dY i c) (mFD i)) / (4 * π * par 2) - (dt (sz 5) (fun c => dt (sz 1) z fun i => dY i c) fun c => dt (sz 1) z fun i => dY i c) / par 3)
  generalize (fun c => dt (sz 1) z fun i => dY i c) = y at q
  --> y : ℕ → ℝ
  --> q : 0 ≤ … + (((2 * dt (sz 5) y …) - dt (sz 5) y fun i => dt (sz 5) y (mFD i)) / (4 * π * par 2) - dt (sz 5) y y / par 3)
  rw [dt_swap (sz 5) (sz 1)] at q
  --> q : 0 ≤ … + (((2 * dt (sz 1) z fun j => dt (sz 5) y fun i => tGF j i) - …) / (4 * π * par 2) - dt (sz 5) y y / par 3)
  have t1 := cb_trial (sz 1) z gg_trial
  --> t1 : Trial (cb (sz 1) z gg)
  have t2 := cb_trial (sz 5) y fF_t
  --> t2 : Trial (cb (sz 5) y fF)
  have d := cou_dual hu (r := fun x => cb (sz 1) z gg x-cb (sz 5) y fF x) (by fun_prop) h2
  --> d : (2 * ∫ (x : Space), (cb (sz 1) z gg x - cb (sz 5) y fF x) * u x) - (DD (fun x => cb (sz 1) z gg x - cb (sz 5) y fF x) fun x => cb (sz 1) z gg x - cb (sz 5) y fF x) / (4 * π * par 2) ≤ par 2 * ∫ (x : Space), gradSq u x
  have e2 : ∫ x, (cb (sz 1) z gg x-cb (sz 5) y fF x)*u x = _ := (((ip_has t1 tu).add ((ip_has t2 tu).mul (-1))).cg (fun x => by ring) rfl).2
  --> e2 : ∫ (x : Space), (cb (sz 1) z gg x - cb (sz 5) y fF x) * u x = ip (cb (sz 1) z gg) u + -1 * ip (cb (sz 5) y fF) u
  rw [e2, DD_sub (by fun_prop) (by fun_prop), DD_cb _ _ _ _ gg_trial gg_trial iD_eq, DD_cb _ _ _ _ gg_trial fF_t eGF,
    DD_cb _ _ _ _ fF_t fF_t eFD, ip_l _ _ tu gg_trial, ip_l _ _ tu fF_t] at d
  --> d : 2 * ((dt (sz 1) z fun i => ip (gg i) u) + -1 * dt (sz 5) y fun i => ip (fF i) u) - (((dt (sz 1) z fun i => dt (sz 1) z (iD i)) - 2 * dt (sz 1) z fun i => dt (sz 5) y (tGF i)) + dt (sz 5) y fun i => dt (sz 5) y (mFD i)) / (4 * π * par 2) ≤ par 2 * ∫ (x : Space), gradSq u x
  have f : 2*dt (sz 5) y (fun a => ip (fF a) u) - dt (sz 5) y y/par 3 ≤ ∑ a ∈ range (sz 5), par 3*ip (fF a) u^2 := by
    simp only [dt, mul_sum, sum_div, ← sum_sub_distrib]; refine sum_le_sum fun a _ => ?_
    --> a : ℕ;  x✝ : a ∈ range (sz 5)
    --> ⊢ 2 * (y a * ip (fF a) u) - y a * y a / par 3 ≤ par 3 * ip (fF a) u ^ 2
    rw [sub_le_comm, le_div_iff₀ h3]; /-> ⊢ (2 * (y a * ip (fF a) u) - par 3 * ip (fF a) u ^ 2) * par 3 ≤ y a * y a -/ linear_combination sq_nonneg (y a-par 3*ip (fF a) u)
  rw [form₁_self VV_w tu]
  --> ⊢ … ≤ (∫ (x : Space), gradSq u x) / 2 + ∫ (x : Space), VV x * u x ^ 2
  linear_combination a+b+c+d+f+q
theorem one_body (O : Oct.Facts) (H : OB.Facts) {u} (hu : Trial u) (y : ℕ → ℝ) (hy : ∀ a, ip (fF a) u = y a) :
    dt (sz 5) y (fun a => dt (sz 5) y (mH a)) ≤ form₁ VV u u := by
  have h1 := H.1.1
  --> h1 : 0 < par 1
  let j := fun a => dt (sz 5) y (dJ a)
  let e := fun a => dt (sz 5) y (mE a)
  have tw := cb_trial (sz 5) y fX_t
  --> tw : Trial (cb (sz 5) y fX)
  have tl := cb_trial (sz 5) y fL_t
  --> tl : Trial (cb (sz 5) y fL)
  have tf := cb_trial (sz 5) j fF_t
  --> tf : Trial (cb (sz 5) j fF)
  have fl {r} (hr : Trial r) : form₁ VV (cb (sz 5) y fX) r = ip (cb (sz 5) y fL) r := by
    rw [ip_l _ _ hr fL_t]; refine (form₁_sum VV_w _ _ (fun i _ => fX_t i) hr).trans (dt_cg fun a _ => ?_)
    --> a : ℕ;  x✝ : a < sz 5  ⊢ form₁ VV (fX a) r = ip (fL a) r
    rw [fL, ip_l _ _ hr lhT]; /-> ⊢ form₁ VV (fX a) r = dt (sz 2) (dX a) fun i => ip (Lg (sz 1 + i)) r -/ exact (form₁_sum VV_w _ _ (fun i _ => chT i) hr).trans (dt_cg fun a _ => Lg_form _ hr)
  obtain ⟨r, tr, hr⟩ : ∃ r : Space → ℝ, Trial r ∧ ∀ x, r x = u x-cb (sz 5) y fX x := ⟨_, hu.sub tw, fun _ => rfl⟩
  have he (a) (ha : a < sz 5) : ip (fF a) r = e a := by
    refine (((ip_has (fF_t a) hu).add ((ip_has (fF_t a) tw).mul (-1))).cg (fun x => by rw [hr]; ring) ?_).2
    --> ⊢ ip (fF a) u + -1 * ip (fF a) (cb (sz 5) y fX) = e a
    rw [hy, ip_r _ _ (fF_t a) fX_t]; norm_num [e, dt, mE, eFX, mul_sub, ha]; /-> ⊢ y a + -∑ x ∈ range (sz 5), y x * mFX a x = y a - ∑ x ∈ range (sz 5), y x * mFX a x -/ ring
  have b := tr.le_form₁ (s := range (sz 5)) (u := fF) (c := fun _ => par 3) VV_w (fun a _ => by fun_prop) fun g hg => base_test O H hg
  --> b : (par 1 * ∫ (x : Space), r x ^ 2) - ∑ a ∈ range (sz 5), par 3 * (∫ (x : Space), fF a x * r x) ^ 2 ≤ form₁ VV r r
  have e1 : ∑ a ∈ range (sz 5), par 3*(∫ x, fF a x*r x)^2 = par 3*dt (sz 5) e e := by
    rw [dt, mul_sum]; /-> ⊢ ∑ a ∈ range (sz 5), par 3 * (∫ (x : Space), fF a x * r x) ^ 2 = ∑ i ∈ range (sz 5), par 3 * (e i * e i) -/ exact sum_congr rfl fun a ha => by rw [← he a (mem_range.1 ha), sq]; /-> a : ℕ;  ha : a ∈ range (sz 5)  ⊢ par 3 * ((∫ (x : Space), fF a x * r x) * ∫ (x : Space), fF a x * r x) = par 3 * (ip (fF a) r * ip (fF a) r) -/ rfl
  have s : form₁ VV u u = form₁ VV r r+2*ip (cb (sz 5) y fL) r+dt (sz 5) y (fun a => dt (sz 5) y (mXL a)) := by
    have k {g} (hg : Trial g) : form₁ VV g u = form₁ VV r g+form₁ VV (cb (sz 5) y fX) g := by
      rw [← form₁_add VV_w tr tw hg, form₁_comm]; /-> ⊢ form₁ VV u g = form₁ VV (fun x => r x + cb (sz 5) y fX x) g -/ simp [hr]
    rw [k hu, k tr, k tw, form₁_comm (φ := r) (ψ := cb _ _ _), fl tr, fl tw, ip_comm _ (cb _ _ fX), ip_cb _ _ _ fX_t fL_t eXL]; /-> ⊢ form₁ VV r r + ip (cb (sz 5) y fL) r + (ip (cb (sz 5) y fL) r + dt (sz 5) y fun i => dt (sz 5) y (mXL i)) = … -/ ring
  have c := ((ip_has tf tr).mul 2).le ((((ip_has tl tr).mul 2).add ((hasI fun x => r x^2).mul (par 1))).add
    ((((ip_has tl tl).add (ip_has tf tf)).add ((ip_has tf tl).mul (-2))).mul (1/par 1))) (.of_forall fun x => by
      --> x : Space
      --> ⊢ 2 * (cb (sz 5) j fF x * r x) ≤ 2 * (cb (sz 5) y fL x * r x) + par 1 * r x ^ 2 + 1 / par 1 * (cb (sz 5) y fL x * cb (sz 5) y fL x + cb (sz 5) j fF x * cb (sz 5) j fF x + -2 * (cb (sz 5) j fF x * cb (sz 5) y fL x))
      rw [← sub_le_iff_le_add', one_div_mul_eq_div, le_div_iff₀ h1]
      --> ⊢ (2 * (cb (sz 5) j fF x * r x) - (2 * (cb (sz 5) y fL x * r x) + par 1 * r x ^ 2)) * par 1 ≤ … + …
      linear_combination sq_nonneg (par 1*r x+cb (sz 5) y fL x-cb (sz 5) j fF x))
  --> c : 2 * ip (cb (sz 5) j fF) r ≤ (2 * ip (cb (sz 5) y fL) r + par 1 * ∫ (x : Space), r x ^ 2) + 1 / par 1 * (ip (cb (sz 5) y fL) (cb (sz 5) y fL) + ip (cb (sz 5) j fF) (cb (sz 5) j fF) + -2 * ip (cb (sz 5) j fF) (cb (sz 5) y fL))
  rw [ip_cb _ _ _ fL_t fL_t eLL, ip_cb _ _ _ fF_t fF_t eFS, ip_cb _ _ _ fF_t fL_t eFL, ip_l _ _ tr fF_t, dt_cg he] at c
  --> c : 2 * dt (sz 5) j e ≤ … + 1 / par 1 * (((dt (sz 5) y fun i => dt (sz 5) y (mLL i)) + dt (sz 5) j fun i => dt (sz 5) j (mFS i)) + -2 * dt (sz 5) j fun i => dt (sz 5) y (mFL i))
  rw [e1] at b
  --> b : (par 1 * ∫ (x : Space), r x ^ 2) - par 3 * dt (sz 5) e e ≤ form₁ VV r r
  rw [s]; unfold mH
  --> ⊢ (dt (sz 5) y fun a => dt (sz 5) y fun b => mXL a b - mLL a b / par 1 + ∑ c ∈ range (sz 5), dJ c a * mT c b - par 3 * ∑ c ∈ range (sz 5), mE c a * mE c b) ≤ form₁ VV r r + 2 * ip (cb (sz 5) y fL) r + dt (sz 5) y fun a => dt (sz 5) y (mXL a)
  simp only [dt_add, dt_sub, dt_mul, dt_div, dt_gram]
  --> ⊢ (((dt (sz 5) y fun i => dt (sz 5) y (mXL i)) - (dt (sz 5) y fun i => dt (sz 5) y (mLL i)) / par 1 + dt (sz 5) (fun c => dt (sz 5) y fun i => dJ c i) fun c => dt (sz 5) y fun i => mT c i) - par 3 * dt (sz 5) (fun c => dt (sz 5) y fun i => mE c i) fun c => dt (sz 5) y fun i => mE c i) ≤ … + dt (sz 5) y fun i => dt (sz 5) y (mXL i)
  simp only [mT, dt_add, dt_sub, dt_mul, dt_div, dt_assoc]
  --> ⊢ (… + ((2 * dt (sz 5) … fun i => dt (sz 5) y (mE i)) + ((2 * dt (sz 5) (fun c => dt (sz 5) y fun i => dJ c i) fun i => dt (sz 5) y (mFL i)) - dt (sz 5) (fun c => dt (sz 5) y fun i => dJ c i) fun i => dt (sz 5) (fun c => dt (sz 5) y fun i => dJ c i) (mFS i)) / par 1) - …) ≤ …
  simp only [j, e] at b c
  --> b : ((par 1 * ∫ (x : Space), r x ^ 2) - par 3 * dt (sz 5) (fun a => dt (sz 5) y (mE a)) fun a => dt (sz 5) y (mE a)) ≤ form₁ VV r r
  --> c : (2 * dt (sz 5) (fun a => dt (sz 5) y (dJ a)) fun a => dt (sz 5) y (mE a)) ≤ … + 1 / par 1 * ((… + dt (sz 5) (fun a => dt (sz 5) y (dJ a)) fun i => dt (sz 5) (fun a => dt (sz 5) y (dJ a)) (mFS i)) + -2 * dt (sz 5) (fun a => dt (sz 5) y (dJ a)) fun i => dt (sz 5) y (mFL i))
  linear_combination b+c
end
end

-- Module MB
section
open MeasureTheory QM Numerics Finset Real
noncomputable section
def S4 (F : ℕ → ℕ → ℕ → ℕ → ℝ) := ∑ p ∈ range nn, ∑ q ∈ range nn, ∑ r ∈ range nn, ∑ s ∈ range nn, F p q r s
theorem S4a (F) : S4 F = S4 fun p q r s => F q p r s := sum_comm
theorem S4b (F) : S4 F = S4 fun p q r s => F p r q s := sum_congr rfl fun _ _ => sum_comm
theorem S4c (F) : S4 F = S4 fun p q r s => F p q s r := sum_congr rfl fun _ _ => sum_congr rfl fun _ _ => sum_comm
theorem S4add (F G) : S4 F+S4 G = S4 fun p q r s => F p q r s+G p q r s := by simp only [S4, sum_add_distrib]
theorem S4cg {F G} (h : ∀ p q r s, F p q r s = G p q r s) : S4 F = S4 G := by simp only [S4, h]
theorem S4plus {F G A B} (h : S4 F = S4 G) (k : S4 A = S4 B) : (S4 fun p q r s => F p q r s+A p q r s) = S4 fun p q r s => G p q r s+B p q r s := by
  rw [← S4add, ← S4add, h, k]
def lc2 (l : ℕ → ℕ → ℝ) (u : ℕ → ℕ → Fock) := ∑ p ∈ range nn, ∑ q ∈ range nn, l p q • u p q
theorem lc2_in (l u) : inner ℝ (lc2 l u) (lc2 l u) = S4 fun p q r s => l p q*l r s*inner ℝ (u p q) (u r s) := by
  simp only [lc2, sum_inner]; simp only [inner_sum, real_inner_smul_left, real_inner_smul_right]; /-> ⊢ ∑ x ∈ range nn, ∑ x_1 ∈ range nn, ∑ x_2 ∈ range nn, ∑ x_3 ∈ range nn, l x_2 x_3 * (l x x_1 * inner ℝ (u x x_1) (u x_2 x_3)) = … -/ exact S4cg fun _ _ _ _ => by ring
theorem S4sum (n) (F : ℕ → ℕ → ℕ → ℕ → ℕ → ℝ) : ∑ k ∈ range n, S4 (F k) = S4 fun p q r s => ∑ k ∈ range n, F k p q r s := by
  induction n with
  --> ⊢ ∑ k ∈ range 0, S4 (F k) = S4 fun p q r s => ∑ k ∈ range 0, F k p q r s
  | zero => simp [S4]
  --> ih : ∑ k ∈ range n, S4 (F k) = S4 fun p q r s => ∑ k ∈ range n, F k p q r s
  --> ⊢ ∑ k ∈ range (n + 1), S4 (F k) = S4 fun p q r s => ∑ k ∈ range (n + 1), F k p q r s
  | succ n ih => simp only [sum_range_succ, ih, S4add]
theorem zz0e (p q r s) : zz0 p q r s = ∑ k ∈ range (rk 0), fac0 p q k*fac0 r s k := by
  unfold zz0 zt0; /-> ⊢ (if r ≤ p then if r ≤ p then … else 0 else if p ≤ r then ∑ k ∈ range (rk 0), fac0 r s k * fac0 p q k else 0) = ∑ k ∈ range (rk 0), fac0 p q k * fac0 r s k -/ split_ifs <;> first | omega | sring
theorem zz1e (p q r s) : zz1 p q r s = ∑ k ∈ range (rk 1), fac1 p q k*fac1 r s k := by
  unfold zz1 zt1; split_ifs <;> first | omega | sring
theorem zz2e (p q r s) : zz2 p q r s = ∑ k ∈ range (rk 2), fac2 p q k*fac2 r s k := by
  unfold zz2 zt2; split_ifs <;> first | omega | sring
theorem zpos {Z : ℕ → ℕ → ℕ → ℕ → ℝ} {n} {l : ℕ → ℕ → ℕ → ℝ} (h : ∀ p q r s, Z p q r s = ∑ k ∈ range n, l p q k*l r s k) (u : ℕ → ℕ → Fock) :
    0 ≤ S4 fun p q r s => Z p q r s*inner ℝ (u p q) (u r s) := by
  have := sum_nonneg (s := range n) fun k _ => real_inner_self_nonneg (x := lc2 (l · · k) u)
  --> this : 0 ≤ ∑ i ∈ range n, inner ℝ (lc2 (fun x1 x2 => l x1 x2 i) u) (lc2 (fun x1 x2 => l x1 x2 i) u)
  simpa only [lc2_in, S4sum, h, sum_mul] using this
def oA (s p : ℕ) := Fock.destroy s (fF p)
def oC (s p : ℕ) := Fock.create s (fF p)
def rd1 (Ψ : Fock) (p q : ℕ) : ℝ := ∑ a ∈ range 2, inner ℝ (oA a p Ψ) (oA a q Ψ)
def rd2 (Ψ : Fock) (p q r s : ℕ) : ℝ := ∑ a ∈ range 2, ∑ b ∈ range 2, inner ℝ (oA b q (oA a p Ψ)) (oA b s (oA a r Ψ))
theorem oAC (a b p q Φ) : oA a p (oC b q Φ) = (if a = b then mFS p q else 0) • Φ-oC b q (oA a p Φ) := by
  rw [← eFS]; /-> ⊢ (oA a p) ((oC b q) Φ) = (if a = b then ip (fF p) (fF q) else 0) • Φ - (oC b q) ((oA a p) Φ) -/ exact Fock.destroy_create (hf := fF_r p) (hg := fF_r q) ..
theorem oAA (a b p q Φ) : oA a p (oA b q Φ) = -oA b q (oA a p Φ) := Fock.destroy_destroy ..
theorem oCl (a p Φ Ψ) : inner ℝ (oC a p Φ) Ψ = inner ℝ Φ (oA a p Ψ) := Fock.inner_create ..
theorem oCr (a p Φ Ψ) : inner ℝ Φ (oC a p Ψ) = inner ℝ (oA a p Φ) Ψ := (Fock.inner_destroy ..).symm
theorem oCC (a b p q Φ Ψ) : inner ℝ (oC a p Φ) (oC b q Ψ) = (if a = b then mFS p q else 0)*inner ℝ Φ Ψ-inner ℝ (oA b q Φ) (oA a p Ψ) := by
  rw [oCl, oAC, inner_sub_right, real_inner_smul_right, oCr]
theorem mFS_c (p q) : mFS p q = mFS q p := by rw [← eFS, ip_comm, eFS]
theorem rd2_sw (Ψ p q r s) : rd2 Ψ q p s r = rd2 Ψ p q r s := by
  rw [rd2, sum_comm]; /-> ⊢ ∑ y ∈ range 2, ∑ x ∈ range 2, inner ℝ ((oA y p) ((oA x q) Ψ)) ((oA y r) ((oA x s) Ψ)) = rd2 Ψ p q r s -/ simp only [rd2, oAA _ _ p q, oAA _ _ r s, inner_neg_neg]
theorem many (Ψ : Fock) (n : inner ℝ Ψ Ψ = 1) : 0 ≤ cdA+cdB+(∑ p ∈ range nn, ∑ q ∈ range nn, (hdA p q+2*hdB p q)*rd1 Ψ p q)+S4 fun p q r s => yy p q r s*rd2 Ψ p q r s := by
  let E := fun a b p q => oC a q (oA b p Ψ)
  obtain ⟨g, hg⟩ : ∃ g : ℕ → ℕ → ℕ → ℕ → ℝ, ∀ a b p q, inner ℝ (oA a p Ψ) (oA b q Ψ) = g a b p q := ⟨_, fun _ _ _ _ => rfl⟩
  obtain ⟨G, hG⟩ : ∃ G : ℕ → ℕ → ℕ → ℕ → ℕ → ℕ → ℕ → ℕ → ℝ, ∀ a b c d p q r s, inner ℝ (oA b q (oA a p Ψ)) (oA d s (oA c r Ψ)) = G a b c d p q r s := ⟨_, fun _ _ _ _ _ _ _ _ => rfl⟩
  have sw (r s a b c d p q) : G a b c d p q r s = -G a b d c p q s r := by rw [← hG, ← hG, oAA d c s r, inner_neg_right]
  have A : 0 ≤ cdB+2*(∑ p ∈ range nn, ∑ q ∈ range nn, hdB p q*rd1 Ψ p q)+S4 fun p q r s => zz0 p q r s*(mFS q s*rd1 Ψ p r+rd2 Ψ p s q r) := by
    let u := fun p q => E 0 0 p q+E 1 1 p q
    have a (p q r s) : inner ℝ (u p q) (u r s) = mFS q s*rd1 Ψ p r+rd2 Ψ p s q r := by
      simp only [u, E, inner_add_left, inner_add_right, oCC, rd1, rd2, hg, hG]; simp [sum_range_succ, sw r q]; /-> ⊢ mFS q s * g 0 0 p r + G 0 0 0 0 p s q r + G 1 0 1 0 p s q r + (G 0 1 0 1 p s q r + (mFS q s * g 1 1 p r + G 1 1 1 1 p s q r)) = mFS q s * (g 0 0 p r + g 1 1 p r) + (G 0 0 0 0 p s q r + G 0 1 0 1 p s q r + (G 1 0 1 0 p s q r + G 1 1 1 1 p s q r)) -/ ring
    have b (p q) : inner ℝ (u p q) Ψ = rd1 Ψ p q := by simp [u, E, inner_add_left, oCl, rd1, sum_range_succ]
    have := sum_nonneg (s := range (rk 0)) fun k _ => real_inner_self_nonneg (x := lc2 (fac0 · · k) u+dbc k • Ψ)
    --> this : 0 ≤ ∑ i ∈ range (rk 0), inner ℝ (lc2 (fun x1 x2 => fac0 x1 x2 i) u + dbc i • Ψ) (lc2 (fun x1 x2 => fac0 x1 x2 i) u + dbc i • Ψ)
    simp only [real_inner_add_add_self, lc2_in, sum_add_distrib, S4sum, ← sum_mul, ← zz0e, a, ← mul_sum, real_inner_smul_left, real_inner_smul_right, n, mul_one, ← sq] at this
    --> this : 0 ≤ (S4 fun p q r s => zz0 p q r s * (mFS q s * rd1 Ψ p r + rd2 Ψ p s q r)) + 2 * ∑ i ∈ range (rk 0), dbc i * inner ℝ (lc2 (fun x1 x2 => fac0 x1 x2 i) u) Ψ + ∑ x ∈ range (rk 0), dbc x ^ 2
    have c : ∑ k ∈ range (rk 0), dbc k*inner ℝ (lc2 (fac0 · · k) u) Ψ = ∑ p ∈ range nn, ∑ q ∈ range nn, hdB p q*rd1 Ψ p q := by
      simp only [lc2, sum_inner, real_inner_smul_left, b, hdB, mul_sum, sum_mul, mul_assoc]
      --> ⊢ ∑ x ∈ range (rk 0), ∑ x_1 ∈ range nn, ∑ i ∈ range nn, dbc x * (fac0 x_1 i x * rd1 Ψ x_1 i) = ∑ x ∈ range nn, ∑ q ∈ range nn, ∑ x_1 ∈ range (rk 0), dbc x_1 * (fac0 x q x_1 * rd1 Ψ x q)
      rw [sum_comm]; /-> ⊢ ∑ y ∈ range nn, ∑ x ∈ range (rk 0), ∑ i ∈ range nn, dbc x * (fac0 y i x * rd1 Ψ y i) = … -/ exact sum_congr rfl fun _ _ => sum_comm
    rw [c] at this; unfold cdB; /-> this : 0 ≤ … + 2 * ∑ p ∈ range nn, ∑ q ∈ range nn, hdB p q * rd1 Ψ p q + ∑ x ∈ range (rk 0), dbc x ^ 2  ⊢ 0 ≤ ∑ k ∈ range (rk 0), dbc k ^ 2 + … + … -/ linarith
  have B : 0 ≤ S4 fun p q r s => zz1 p q r s*(3*mFS q s*rd1 Ψ p r-rd2 Ψ p s q r-2*rd2 Ψ p s r q) := by
    have a := add_nonneg (zpos zz1e (E 0 1)) (zpos zz1e (E 1 0))
    --> a : 0 ≤ (S4 fun p q r s => zz1 p q r s * inner ℝ (E 0 1 p q) (E 0 1 r s)) + S4 fun p q r s => zz1 p q r s * inner ℝ (E 1 0 p q) (E 1 0 r s)
    have := add_nonneg (add_nonneg a a) (zpos zz1e fun p q => E 0 0 p q-E 1 1 p q)
    --> this : 0 ≤ ((S4 fun p q r s => zz1 p q r s * inner ℝ (E 0 1 p q) (E 0 1 r s)) + S4 fun p q r s => zz1 p q r s * inner ℝ (E 1 0 p q) (E 1 0 r s)) + ((S4 fun p q r s => zz1 p q r s * inner ℝ (E 0 1 p q) (E 0 1 r s)) + S4 fun p q r s => zz1 p q r s * inner ℝ (E 1 0 p q) (E 1 0 r s)) + S4 fun p q r s => zz1 p q r s * inner ℝ (E 0 0 p q - E 1 1 p q) (E 0 0 r s - E 1 1 r s)
    simp only [S4add] at this
    --> this : 0 ≤ S4 fun p q r s => … + … + (… + …) + …
    refine this.trans_eq (S4cg fun p q r s => ?_)
    --> p q r s : ℕ
    --> ⊢ zz1 p q r s * inner ℝ (E 0 1 p q) (E 0 1 r s) + zz1 p q r s * inner ℝ (E 1 0 p q) (E 1 0 r s) + (zz1 p q r s * inner ℝ (E 0 1 p q) (E 0 1 r s) + zz1 p q r s * inner ℝ (E 1 0 p q) (E 1 0 r s)) + zz1 p q r s * inner ℝ (E 0 0 p q - E 1 1 p q) (E 0 0 r s - E 1 1 r s) = …
    simp only [E, inner_sub_left, inner_sub_right, oCC, rd1, rd2, hg, hG]; simp [sum_range_succ, sw r q]; ring
  have C : 0 ≤ cdA+S4 fun p q r s => zz2 p q r s*(rd2 Ψ p q r s-2*mFS p r*rd1 Ψ q s-2*mFS q s*rd1 Ψ p r+mFS p s*rd1 Ψ q r+mFS q r*rd1 Ψ p s) := by
    have := sum_nonneg (s := range 2) fun a _ => sum_nonneg (s := range 2) fun b _ => zpos zz2e fun p q => oC a p (oC b q Ψ)
    --> this : 0 ≤ ∑ i ∈ range 2, ∑ i_1 ∈ range 2, S4 fun p q r s => zz2 p q r s * inner ℝ ((oC i p) ((oC i_1 q) Ψ)) ((oC i r) ((oC i_1 s) Ψ))
    simp only [S4sum] at this
    --> this : 0 ≤ S4 fun p q r s => ∑ k ∈ range 2, ∑ k_1 ∈ range 2, zz2 p q r s * inner ℝ ((oC k p) ((oC k_1 q) Ψ)) ((oC k r) ((oC k_1 s) Ψ))
    refine this.trans_eq (.trans (S4cg fun p q r s => ?_) (S4add _ _).symm)
    --> p q r s : ℕ
    --> ⊢ ∑ k ∈ range 2, ∑ k_1 ∈ range 2, zz2 p q r s * inner ℝ ((oC k p) ((oC k_1 q) Ψ)) ((oC k r) ((oC k_1 s) Ψ)) = zz2 p q r s * (4 * mFS p r * mFS q s - 2 * mFS p s * mFS q r) + …
    have t (p q a b) : g a b p q = g b a q p := by rw [← hg, ← hg, real_inner_comm]
    have T (a b c d) : G a b c d r s p q = G c d a b p q r s := by rw [← hG, ← hG, real_inner_comm]
    simp only [oCC, oAC, inner_sub_left, inner_sub_right, real_inner_smul_left, real_inner_smul_right]
    simp only [oCl, oCr, n, rd1, rd2, hg, hG]
    simp [sum_range_succ, T, t s q, t r p, t r q, t s p, mFS_c r q]; ring
  have e1 := (S4c fun p q r s => (zz0 p q r s-zz1 p q r s)*rd2 Ψ p s q r).trans (S4b _)
  --> e1 : (S4 fun p q r s => (zz0 p q r s - zz1 p q r s) * rd2 Ψ p s q r) = S4 fun p q r s => (zz0 p r s q - zz1 p r s q) * rd2 Ψ p q r s
  have e2 := ((S4c fun p q r s => -2*zz1 p q r s*rd2 Ψ p s r q).trans (S4b _)).trans (S4c _)
  --> e2 : (S4 fun p q r s => -2 * zz1 p q r s * rd2 Ψ p s r q) = S4 fun p q r s => -2 * zz1 p s r q * rd2 Ψ p q r s
  have e3 := S4b fun p q r s => (zz0 p q r s+3*zz1 p q r s-2*zz2 p q r s)*mFS q s*rd1 Ψ p r
  --> e3 : (S4 fun p q r s => (zz0 p q r s + 3 * zz1 p q r s - 2 * zz2 p q r s) * mFS q s * rd1 Ψ p r) = S4 fun p q r s => (zz0 p r q s + 3 * zz1 p r q s - 2 * zz2 p r q s) * mFS r s * rd1 Ψ p q
  have e4 := ((S4a fun p q r s => -2*zz2 p q r s*mFS p r*rd1 Ψ q s).trans (S4c _)).trans (S4b _)
  --> e4 : (S4 fun p q r s => -2 * zz2 p q r s * mFS p r * rd1 Ψ q s) = S4 fun p q r s => -2 * zz2 r p s q * mFS r s * rd1 Ψ p q
  have e5 := (S4a fun p q r s => zz2 p q r s*mFS p s*rd1 Ψ q r).trans (S4b _)
  --> e5 : (S4 fun p q r s => zz2 p q r s * mFS p s * rd1 Ψ q r) = S4 fun p q r s => zz2 r p q s * mFS r s * rd1 Ψ p q
  have e6 := (S4c fun p q r s => zz2 p q r s*mFS q r*rd1 Ψ p s).trans (S4b _)
  --> e6 : (S4 fun p q r s => zz2 p q r s * mFS q r * rd1 Ψ p s) = S4 fun p q r s => zz2 p r s q * mFS r s * rd1 Ψ p q
  have e := S4plus e1 (S4plus e2 (S4plus e3 (S4plus e4 (S4plus e5 (S4plus e6 (Eq.refl (S4 fun p q r s => zz2 p q r s*rd2 Ψ p q r s)))))))
  have K {x y a b c d f : ℝ} (A : 0 ≤ cdB+2*x+a) (B : 0 ≤ b) (C : 0 ≤ cdA+c) (h : y = d+2*x) (k : a+b+c = d+f) : 0 ≤ cdA+cdB+y+f := by linarith
  refine K (d := ∑ p ∈ range nn, ∑ q ∈ range nn, hdA p q*rd1 Ψ p q) A B C (by simp only [add_mul, sum_add_distrib, mul_sum, mul_assoc]) ?_
  --> ⊢ (((S4 fun p q r s => zz0 p q r s * (mFS q s * rd1 Ψ p r + rd2 Ψ p s q r)) + S4 fun p q r s => zz1 p q r s * (3 * mFS q s * rd1 Ψ p r - rd2 Ψ p s q r - 2 * rd2 Ψ p s r q)) + S4 fun p q r s => zz2 p q r s * (rd2 Ψ p q r s - 2 * mFS p r * rd1 Ψ q s - 2 * mFS q s * rd1 Ψ p r + mFS p s * rd1 Ψ q r + mFS q r * rd1 Ψ p s)) = ∑ p ∈ range nn, ∑ q ∈ range nn, hdA p q * rd1 Ψ p q + …
  simp only [S4add, hdA, sum_mul]
  --> ⊢ (S4 fun p q r s => … + … + …) = ∑ x ∈ range nn, ∑ q ∈ range nn, ∑ x_1 ∈ range nn, ∑ i ∈ range nn, (zz0 x x_1 q i + 3 * zz1 x x_1 q i - 2 * zz2 x_1 x i q - 2 * zz2 x x_1 q i + zz2 x_1 x q i + zz2 x x_1 i q) * mFS x_1 i * rd1 Ψ x q + …
  refine Eq.trans (S4cg ?_) (e.trans (Eq.trans (S4cg ?_) (S4add _ _).symm)) <;> (intros; (try unfold yy); ring)
end
end

-- Module Rad
def Rad.Facts : Prop :=
  (∀ «k» : ℕ, «k» < (5 : ℕ) → ((0 : ℝ) ≤ (Numerics.«kw» «k»))) ∧
  (((0 : ℝ) ≤ (Numerics.«par» (5 : ℕ))) ∧ ((1 : ℝ) ≤ ((Numerics.«par» (5 : ℕ)) * (Numerics.«grd» (0.00001 : ℝ) (0.00001 : ℝ) (1760000 : ℕ))))) ∧
  (∀ «a» : ℕ, «a» < (5 : ℕ) → (((0 : ℝ) ≤ (Numerics.«neps» «a»)) … (the rest restates the numerics in Lean)
section
open MeasureTheory QM Numerics Finset Real
noncomputable section
theorem grd_cov {s d r : ℝ} (hs : 0 ≤ s) (hd : 0 ≤ d) (h : 0 ≤ r) (n) : grd s d n ≤ r ∨ ∃ k < n, 0 ≤ grd s d k ∧ grd s d k ≤ r ∧ r ≤ grd s d (k+1) := by
  induction n with
  --> ⊢ grd s d 0 ≤ r ∨ ∃ k < 0, 0 ≤ grd s d k ∧ grd s d k ≤ r ∧ r ≤ grd s d (k + 1)
  | zero => simp [grd, h]
  | succ n ih =>
    --> ih : grd s d n ≤ r ∨ ∃ k < n, 0 ≤ grd s d k ∧ grd s d k ≤ r ∧ r ≤ grd s d (k + 1)
    --> ⊢ grd s d (n + 1) ≤ r ∨ ∃ k < n + 1, 0 ≤ grd s d k ∧ grd s d k ≤ r ∧ r ≤ grd s d (k + 1)
    rcases ih with a | ⟨k, a, b⟩
    --> a : grd s d n ≤ r
    · exact (le_total _ _).imp_right fun b => ⟨n, by omega, mul_nonneg hs (sub_nonneg.2 (one_le_exp (by positivity))), a, b⟩
    --> k : ℕ;  a : k < n;  b : 0 ≤ grd s d k ∧ grd s d k ≤ r ∧ r ≤ grd s d (k + 1)
    · exact .inr ⟨k, by omega, b⟩
theorem nuc_le (H : Rad.Facts) {a} (ha : a < 5) {r : ℝ} (h : 0 ≤ r) : 1/r ≤ nU a r+neps a*(1/r^2) := by
  obtain ⟨-, ⟨e, t⟩, p, c, -⟩ := H
  --> e : 0 ≤ par 5;  t : 1 ≤ par 5 * grd 1e-5 1e-5 1760000;  p : ∀ a < 5, 0 ≤ neps a ∧ ∀ k < 22, 0 ≤ nw a k
  --> c : ∀ k < 1760000, ∀ a < 5, 0 ≤ nCell a (grd 1e-5 1e-5 k) (grd 1e-5 1e-5 (k + 1))
  obtain ⟨p, w⟩ := p a ha
  --> p : 0 ≤ neps a;  w : ∀ k < 22, 0 ≤ nw a k
  have n (r) : par 5 ≤ nU a r := le_add_of_nonneg_right (sum_nonneg fun k hk => mul_nonneg (w k (mem_range.1 hk)) (exp_pos _).le)
  rcases h.eq_or_lt with rfl | h0
  --> h : 0 ≤ 0  ⊢ 1 / 0 ≤ nU a 0 + neps a * (1 / 0 ^ 2)
  · simpa using e.trans (n 0)
  --> h0 : 0 < r
  suffices r ≤ nU a r*r^2+neps a by field_simp; /-> this : r ≤ nU a r * r ^ 2 + neps a  ⊢ r ≤ r ^ 2 * nU a r + neps a -/ linarith
  rcases grd_cov (s := 0.00001) (d := 0.00001) (by norm_num) (by norm_num) h 1760000 with g | ⟨k, hk, z, l, u⟩
  --> g : grd 1e-5 1e-5 1760000 ≤ r
  · have : 1 ≤ nU a r*r := t.trans ((mul_le_mul_of_nonneg_left g e).trans (mul_le_mul_of_nonneg_right (n r) h))
    nlinarith
  --> k : ℕ;  hk : k < 1760000;  z : 0 ≤ grd 1e-5 1e-5 k;  l : grd 1e-5 1e-5 k ≤ r
  --> u : r ≤ grd 1e-5 1e-5 (k + 1)
  · have c := c k hk a ha
    --> c : 0 ≤ nCell a (grd 1e-5 1e-5 k) (grd 1e-5 1e-5 (k + 1))
    generalize grd _ _ k = L at *
    --> L : ℝ;  z : 0 ≤ L;  l : L ≤ r;  c : 0 ≤ nCell a L (grd 1e-5 1e-5 (k + 1))
    generalize grd _ _ (k+1) = U at *
    --> U : ℝ;  u : r ≤ U;  c : 0 ≤ nCell a L U
    have : nU a U ≤ nU a r := by
      simp only [nU, neg_mul]; gcongr with i hi
      --> i : ℕ;  hi : i ∈ range 22  ⊢ 0 ≤ nw a i
      exacts [w i (mem_range.1 hi), (ga_pos _).le]
    have := mul_le_mul this (pow_le_pow_left₀ z l 2) (sq_nonneg _) (e.trans (n r))
    --> this : nU a U * L ^ 2 ≤ nU a r * r ^ 2
    unfold nCell at c; /-> c : 0 ≤ nU a U * L ^ 2 + neps a - U -/ linarith
def kR (r : ℝ) := ∑ k ∈ range (sz 7+1), kd k*exp (-kb k*r^2)
theorem kR_le (H : Rad.Facts) {r : ℝ} (h : 0 < r) : 0 < kR r ∧ r ≤ kR r*(1-r*kK r) := by
  obtain ⟨w, -, -, -, c, ⟨t, s, b, bb, d⟩, -⟩ := H
  --> w : ∀ k < 5, 0 ≤ kw k;  c : ∀ k < 2540000, 0 ≤ rCell (grd 1 3e-6 k) (grd 1 3e-6 (k + 1))
  --> t : 2000 ≤ grd 1 3e-6 2540000;  s : ∑ k ∈ range 5, kw k / ga k ≤ 1000;  b : kb 0 ≤ -5e-2
  --> bb : ∀ k < sz 7, kb 0 ≤ kb (k + 1)
  --> d : 1e-3 ≤ kd 0 - ∑ k ∈ range (sz 7), |kd (k + 1)| * rexp ((kb 0 - kb (k + 1)) * 4000000)
  suffices ∃ x y, x ≤ kR r ∧ y ≤ 1-r*kK r ∧ 0 ≤ y ∧ r ≤ x*y by
    --> this : ∃ x y, x ≤ kR r ∧ y ≤ 1 - r * kK r ∧ 0 ≤ y ∧ r ≤ x * y
    obtain ⟨x, y, a, b, c, d⟩ := this
    --> x y : ℝ;  a : x ≤ kR r;  b : y ≤ 1 - r * kK r;  c : 0 ≤ y;  d : r ≤ x * y
    have : 0 < x := pos_of_mul_pos_left (h.trans_le d) c
    exact ⟨by linarith, d.trans (mul_le_mul a b c (by linarith))⟩
  rcases grd_cov (s := 1) (d := 0.000003) (by norm_num) (by norm_num) h.le 2540000 with g | ⟨k, hk, z, l, u⟩
  --> g : grd 1 3e-6 2540000 ≤ r
  · have g : 2000 ≤ r := t.trans g
    have g2 : 4000000 ≤ r^2 := by nlinarith
    refine ⟨2*r, 1/2, ?_, ?_, by norm_num, by linarith⟩
    --> ⊢ 2 * r ≤ kR r
    · have x : 100*r ≤ -kb 0*r^2 := by nlinarith
      have y := (quadratic_le_exp_of_nonneg (x := 100*r) (by positivity)).trans (exp_le_exp.2 x)
      --> y : 1 + 100 * r + (100 * r) ^ 2 / 2 ≤ rexp (-kb 0 * r ^ 2)
      have y : 2000*r ≤ exp (-kb 0*r^2) := by nlinarith
      have : -(∑ k ∈ range (sz 7), |kd (k+1)| * exp ((kb 0-kb (k+1))*4000000))*exp (-kb 0*r^2) ≤ ∑ k ∈ range (sz 7), kd (k+1)*exp (-kb (k+1)*r^2) := by
        rw [← sum_neg_distrib, sum_mul]; refine sum_le_sum fun k hk => le_trans ?_ (mul_le_mul_of_nonneg_right (neg_abs_le _) (exp_pos _).le)
        --> k : ℕ;  hk : k ∈ range (sz 7)
        --> ⊢ -(|kd (k + 1)| * …) * rexp (-kb 0 * r ^ 2) ≤ -|kd (k + 1)| * rexp (-kb (k + 1) * r ^ 2)
        have := bb k (mem_range.1 hk)
        --> this : kb 0 ≤ kb (k + 1)
        simp only [neg_mul, mul_assoc, ← exp_add]; gcongr; /-> ⊢ -(kb (k + 1) * r ^ 2) ≤ (kb 0 - kb (k + 1)) * 4000000 + -(kb 0 * r ^ 2) -/ nlinarith
      rw [kR, sum_range_succ']
      --> ⊢ 2 * r ≤ ∑ k ∈ range (sz 7), kd (k + 1) * rexp (-kb (k + 1) * r ^ 2) + kd 0 * rexp (-kb 0 * r ^ 2)
      linear_combination this+exp (-kb 0*r^2)*d+0.001*y
    --> ⊢ 1 / 2 ≤ 1 - r * kK r
    · have : r*kK r ≤ (∑ k ∈ range 5, kw k/ga k)/2000 := by
        rw [kK, mul_sum, sum_div]; refine sum_le_sum fun k hk => ?_
        --> k : ℕ;  hk : k ∈ range 5  ⊢ r * (kw k * rexp (-ga k * r ^ 2)) ≤ kw k / ga k / 2000
        have := w k (mem_range.1 hk)
        --> this : 0 ≤ kw k
        have p := ga_pos k
        --> p : 0 < ga k
        have e : ga k*(2000*r) ≤ exp (ga k*r^2) := by linear_combination add_one_le_exp (ga k*r^2)+(ga k*r)*g
        rw [neg_mul, exp_neg]
        --> ⊢ r * (kw k * (rexp (ga k * r ^ 2))⁻¹) ≤ kw k / ga k / 2000
        calc _ ≤ r*(kw k*(ga k*(2000*r))⁻¹) := by gcongr
          _ = _ := by field_simp
      linarith
  --> k : ℕ;  hk : k < 2540000;  z : 0 ≤ grd 1 3e-6 k;  l : grd 1 3e-6 k ≤ r;  u : r ≤ grd 1 3e-6 (k + 1)
  · have c := c k hk
    --> c : 0 ≤ rCell (grd 1 3e-6 k) (grd 1 3e-6 (k + 1))
    generalize grd _ _ k = L at *
    --> L : ℝ;  z : 0 ≤ L;  l : L ≤ r;  c : 0 ≤ rCell L (grd 1 3e-6 (k + 1))
    generalize grd _ _ (k+1) = U at *
    --> U : ℝ;  u : r ≤ U;  c : 0 ≤ rCell L U
    obtain ⟨c, e⟩ := le_min_iff.1 c
    --> c : 0 ≤ 1 - U * kK L
    --> e : 0 ≤ (∑ k ∈ range (sz 7 + 1), min (kd k * rexp (-kb k * L ^ 2)) (kd k * rexp (-kb k * U ^ 2))) * (1 - U * kK L) - U
    refine ⟨_, _, sum_le_sum fun i _ => ?_, ?_, c, u.trans (sub_nonneg.1 e)⟩
    --> i : ℕ;  x✝ : i ∈ range (sz 7 + 1)
    --> ⊢ min (kd i * rexp (-kb i * L ^ 2)) (kd i * rexp (-kb i * U ^ 2)) ≤ kd i * rexp (-kb i * r ^ 2)
    · have l := pow_le_pow_left₀ z l 2
      --> l : L ^ 2 ≤ r ^ 2
      have u := pow_le_pow_left₀ h.le u 2
      --> u : r ^ 2 ≤ U ^ 2
      rcases le_total 0 (kd i) with p | p <;> rcases le_total 0 (-kb i) with q | q
      --> p : 0 ≤ kd i;  q : 0 ≤ -kb i
      · exact min_le_of_left_le (mul_le_mul_of_nonneg_left (exp_le_exp.2 (mul_le_mul_of_nonneg_left l q)) p)
      --> p : 0 ≤ kd i;  q : -kb i ≤ 0
      · exact min_le_of_right_le (mul_le_mul_of_nonneg_left (exp_le_exp.2 (mul_le_mul_of_nonpos_left u q)) p)
      --> p : kd i ≤ 0;  q : 0 ≤ -kb i
      · exact min_le_of_right_le (mul_le_mul_of_nonpos_left (exp_le_exp.2 (mul_le_mul_of_nonneg_left u q)) p)
      --> p : kd i ≤ 0;  q : -kb i ≤ 0
      · exact min_le_of_left_le (mul_le_mul_of_nonpos_left (exp_le_exp.2 (mul_le_mul_of_nonpos_left l q)) p)
    --> ⊢ 1 - U * kK L ≤ 1 - r * kK r
    · refine sub_le_sub_left (mul_le_mul u ?_ (sum_nonneg fun k hk => mul_nonneg (w k (mem_range.1 hk)) (exp_pos _).le) (by linarith)) _
      --> ⊢ ∑ i ∈ range 5, kw i * rexp (-ga i * r ^ 2) ≤ kK L
      simp only [kK, neg_mul]; gcongr with i hi
      --> i : ℕ;  hi : i ∈ range 5  ⊢ 0 ≤ kw i
      exacts [w i (mem_range.1 hi), (ga_pos _).le]
def kU (y : Config 2) : ℝ := 1/‖y 0-y 1‖-kK ‖y 0-y 1‖
theorem gau_w {N} (k) (i j : Fin N) : Weight fun y : Config N => exp (-ga k*‖y i-y j‖^2) :=
  (Weight.const 1).mono (Continuous.aestronglyMeasurable (by fun_prop)) fun x => by
    --> ⊢ |rexp (-ga k * ‖x i - x j‖ ^ 2)| ≤ 1
    have := ga_pos k; simp; /-> this : 0 < ga k  ⊢ 0 ≤ ga k * ‖x i - x j‖ ^ 2 -/ positivity
theorem kK_w {N} (i j : Fin N) : Weight fun y : Config N => kK ‖y i-y j‖ := Weight.sum _ fun k _ => (gau_w k i j).const_mul _
theorem kU_w : Weight kU := Weight.sub (by fun_prop) (kK_w 0 1)
theorem baz_pt (H : Rad.Facts) {y : Config 2} (h : y 0 ≠ y 1) (a u : ℝ) : 2*(a*u) ≤ kU y*u^2+kR ‖y 0-y 1‖*(a*a) := by
  have p := norm_pos_iff.2 (sub_ne_zero.2 h)
  --> p : 0 < ‖y 0 - y 1‖
  obtain ⟨q, l⟩ := kR_le H p
  --> q : 0 < kR ‖y 0 - y 1‖;  l : ‖y 0 - y 1‖ ≤ kR ‖y 0 - y 1‖ * (1 - ‖y 0 - y 1‖ * kK ‖y 0 - y 1‖)
  have : 1 ≤ kR ‖y 0-y 1‖*kU y := by unfold kU; field_simp; /-> ⊢ ‖y 0 - y 1‖ ≤ kR ‖y 0 - y 1‖ * (1 - ‖y 0 - y 1‖ * kK ‖y 0 - y 1‖) -/ linarith
  refine le_of_mul_le_mul_left ?_ q
  --> ⊢ kR ‖y 0 - y 1‖ * (2 * (a * u)) ≤ kR ‖y 0 - y 1‖ * (kU y * u ^ 2 + kR ‖y 0 - y 1‖ * (a * a))
  linear_combination u^2*this+sq_nonneg (u-kR ‖y 0-y 1‖*a)
end
end

-- Module Baz
def Baz.Facts : Prop :=
  (∀ «p» : ℕ, «p» < Numerics.«nn» → (∀ «q» : ℕ, «q» < («p» + (1 : ℕ)) → (((Numerics.«ti» ((Numerics.«toff» «p») + «q»)) = «p») ∧ ((Numerics.«tj» ((Numerics.«toff» «p») + «q»)) = «q»)))) ∧
  (∀ «a» : ℕ, «a» < Numerics.«nT» → (((Numerics.«ti» «a») < Numerics.«nn») ∧ … (the rest restates the numerics in Lean)
section
open MeasureTheory QM Numerics Finset Real
noncomputable section
theorem ker_int {p q b : ℝ} (hp : 0.2 < p) (hq : 0.2 < q) (hb : -0.1 < b) (P Q) :
    HasI (fun x : Space × Space => GG p P x.1*(GG b x.1 x.2*GG q Q x.2)) (vol (b+q)*ov p (b*q/(b+q)) (‖P-Q‖^2)) := by
  have h : 0 < b+q := by linarith
  have k : 0 < p+b*q/(b+q) := by
    have : -0.2 < b*q/(b+q) := by rw [lt_div_iff₀ h]; /-> ⊢ -0.2 * (b + q) < b * q -/ nlinarith
    linarith
  have a := fun x => (GG_ov h x Q).mul (GG p P x)
  --> a : ∀ (x : Space), HasI (fun x_1 => GG p P x * (GG b x x_1 * GG q Q x_1)) (GG p P x * ov b q (‖x - Q‖ ^ 2))
  have c : HasI (fun x => ∫ y, GG p P x*(GG b x y*GG q Q y)) _ := ((GG_ov k P Q).mul (vol (b+q))).cg (fun x => by rw [(a x).2]; simp only [ov, vol, GG]; ring) rfl
  --> c : HasI (fun x => ∫ (y : Space), GG p P x * (GG b x y * GG q Q y)) (vol (b + q) * ov p (b * q / (b + q)) (‖P - Q‖ ^ 2))
  have i : Integrable (fun x : Space × Space => GG p P x.1*(GG b x.1 x.2*GG q Q x.2)) (volume.prod volume) :=
    (integrable_prod_iff (Continuous.aestronglyMeasurable (by unfold GG; fun_prop))).2 ⟨.of_forall fun x => (a x).1, by
      --> ⊢ Integrable (fun x => ∫ (y : Space), ‖GG p P (x, y).1 * (GG b (x, y).1 (x, y).2 * GG q Q (x, y).2)‖) volume
      simpa only [norm_mul, norm_of_nonneg (GG_pos _ _ _).le] using c.1⟩
  exact ⟨i, (integral_prod _ i).trans c.2⟩
def RI (f g h k : Space → ℝ) (v : ℝ) := HasI (fun x : Space × Space => f x.1*(g x.1*(h x.2*(k x.2*kR ‖x.1-x.2‖)))) v
theorem RI.a {f g h k v} (t : RI f g h k v) : RI g f h k v := HasI.cg t (fun _ => by ring) rfl
theorem RI.b {f g h k v} (t : RI f g h k v) : RI h k f g v :=
  HasI.cg ⟨t.1.swap, (integral_prod_swap _).trans t.2⟩ (fun x => by simp [norm_sub_rev x.2]; ring) rfl
theorem bI_eq (H : Baz.Facts) {i j k l} (a : 0.1 < ga (sz 1+i)) (b : 0.1 < ga (sz 1+j)) (c : 0.1 < ga (sz 1+k)) (d : 0.1 < ga (sz 1+l)) :
    RI (gg (sz 1+i)) (gg (sz 1+j)) (gg (sz 1+k)) (gg (sz 1+l)) (bI i j k l) := by
  refine ((HasI.sum (range (sz 7+1)) fun t ht => (ker_int (p := bpa i j) (q := bpa k l) (by unfold bpa; linarith) (by unfold bpa; linarith) (H.2.2.2.1 t (mem_range.1 ht)) (pC (sz 1+i) (sz 1+j)) (pC (sz 1+k) (sz 1+l))).mul (kd t)).mul (bpk i j*bpk k l)).cg (fun x => ?_) ?_
  --> x : Space × Space
  --> ⊢ bpk i j * bpk k l * ∑ i_1 ∈ range (sz 7 + 1), kd i_1 * (GG (bpa i j) (pC (sz 1 + i) (sz 1 + j)) x.1 * (GG (kb i_1) x.1 x.2 * GG (bpa k l) (pC (sz 1 + k) (sz 1 + l)) x.2)) = gg (sz 1 + i) x.1 * (gg (sz 1 + j) x.1 * (gg (sz 1 + k) x.2 * (gg (sz 1 + l) x.2 * kR ‖x.1 - x.2‖)))
  · rw [← mul_assoc (gg _ x.2), ← mul_assoc (gg (sz 1+i) x.1), gg_mul, gg_mul]
    --> ⊢ … = pk (sz 1 + i) (sz 1 + j) * GG (ga (sz 1 + i) + ga (sz 1 + j)) (pC (sz 1 + i) (sz 1 + j)) x.1 * (pk (sz 1 + k) (sz 1 + l) * GG (ga (sz 1 + k) + ga (sz 1 + l)) (pC (sz 1 + k) (sz 1 + l)) x.2 * kR ‖x.1 - x.2‖)
    simp only [kR, mul_sum, bpk, bpa, GG, norm_sub_rev x.2 x.1]; exact sum_congr rfl fun _ _ => by ring
  --> ⊢ bpk i j * bpk k l * ∑ i_1 ∈ range (sz 7 + 1), kd i_1 * (vol (kb i_1 + bpa k l) * ov (bpa i j) (kb i_1 * bpa k l / (kb i_1 + bpa k l)) (‖pC (sz 1 + i) (sz 1 + j) - pC (sz 1 + k) (sz 1 + l)‖ ^ 2)) = bI i j k l
  · simp only [bI, bpv, bpe, bpc, nsq, pC_ap, sum_range (n := 3), mul_assoc]
theorem bJ_eq (H : Baz.Facts) {p q r s} (a : p < nn) (b : q < nn) (c : r < nn) (d : s < nn) : RI (fF p) (fF q) (fF r) (fF s) (bJ p q r s) := by
  have I {p} (a : p < nn) {t} (h : t ∈ range (fln p)) := H.2.2.1 p a t (mem_range.1 h)
  --> I : ∀ {p : ℕ}, p < nn → ∀ {t : ℕ}, t ∈ range (fln p) → fidx p t < sz 2 ∧ 0.1 < ga (sz 1 + fidx p t)
  have e {p} (a : p < nn) (x) : fF p x = ∑ t ∈ range (fln p), fco p t*gg (sz 1+fidx p t) x := by
    simp only [fF, cb, Fc, if_pos (show p < sz 6 from a), sum_mul]; rw [sum_comm]
    --> ⊢ ∑ y ∈ range (fln p), ∑ x_1 ∈ range (sz 2), (if fidx p y = x_1 then fco p y else 0) * gg (sz 1 + x_1) x = …
    exact sum_congr rfl fun t h => by simp [(I a h).1]
  refine (HasI.sum _ fun i hi => (HasI.sum _ fun j hj => (HasI.sum _ fun k hk => (HasI.sum _ fun l hl => HasI.mul (bI_eq H (I a hi).2 (I b hj).2 (I c hk).2 (I d hl).2) (fco s l)).mul (fco r k)).mul (fco q j)).mul (fco p i)).cg (fun x => ?_) rfl
  --> x : Space × Space
  --> ⊢ ∑ i ∈ range (fln p), fco p i * ∑ i_1 ∈ range (fln q), fco q i_1 * ∑ i_2 ∈ range (fln r), fco r i_2 * ∑ i_3 ∈ range (fln s), fco s i_3 * (gg (sz 1 + fidx p i) x.1 * (gg (sz 1 + fidx q i_1) x.1 * (gg (sz 1 + fidx r i_2) x.2 * (gg (sz 1 + fidx s i_3) x.2 * kR ‖x.1 - x.2‖)))) = fF p x.1 * (fF q x.1 * (fF r x.2 * (fF s x.2 * kR ‖x.1 - x.2‖)))
  simp only [e a, e b, e c, e d, sum_mul, mul_assoc]
  --> ⊢ … = ∑ x_1 ∈ range (fln p), fco p x_1 * (gg (sz 1 + fidx p x_1) x.1 * ∑ x_2 ∈ range (fln q), fco q x_2 * (gg (sz 1 + fidx q x_2) x.1 * ∑ x_3 ∈ range (fln r), fco r x_3 * (gg (sz 1 + fidx r x_3) x.2 * ∑ x_4 ∈ range (fln s), fco s x_4 * (gg (sz 1 + fidx s x_4) x.2 * kR ‖x.1 - x.2‖))))
  simp only [mul_sum]; exact sum_congr rfl fun _ _ => sum_congr rfl fun _ _ => sum_congr rfl fun _ _ => sum_congr rfl fun _ _ => by ring
theorem bM_eq (H : Baz.Facts) {p q r s} (a : p < nn) (b : q < nn) (c : r < nn) (d : s < nn) : RI (fF p) (fF r) (fF q) (fF s) (bM p q r s) := by
  have t {p q} (a : p < nn) (b : q < nn) : (ti (tix p q) = p ∧ tj (tix p q) = q) ∨ (ti (tix p q) = q ∧ tj (tix p q) = p) := by
    unfold tix; split_ifs
    --> h✝ : q ≤ p  ⊢ ti (toff p + q) = p ∧ tj (toff p + q) = q ∨ ti (toff p + q) = q ∧ tj (toff p + q) = p
    exacts [.inl (H.1 p a q (by omega)), .inr (H.1 q b p (by omega))]
  have k {x y} (a : ti x < nn) (b : tj x < nn) (c : ti y < nn) (d : tj y < nn) : RI (fF (ti x)) (fF (tj x)) (fF (ti y)) (fF (tj y)) (bS x y) := by
    unfold bS bT; split_ifs
    --> h✝ : y ≤ x  ⊢ RI (fF (ti x)) (fF (tj x)) (fF (ti y)) (fF (tj y)) (bJ (ti x) (tj x) (ti y) (tj y))
    exacts [bJ_eq H a b c d, (bJ_eq H c d a b).b, by omega]
  have k := @k (tix p r) (tix q s)
  --> k : ti (tix p r) < nn → tj (tix p r) < nn → ti (tix q s) < nn → tj (tix q s) < nn → RI (fF (ti (tix p r))) (fF (tj (tix p r))) (fF (ti (tix q s))) (fF (tj (tix q s))) (bS (tix p r) (tix q s))
  rcases t a c with ⟨e, f⟩ | ⟨e, f⟩ <;> rcases t b d with ⟨g, h⟩ | ⟨g, h⟩ <;> rw [e, f, g, h] at k
  --> k : p < nn → r < nn → q < nn → s < nn → RI (fF p) (fF r) (fF q) (fF s) (bS (tix p r) (tix q s))
  --> e : ti (tix p r) = p;  f : tj (tix p r) = r;  g : ti (tix q s) = q;  h : tj (tix q s) = s
  exacts [k a c b d, (k a c d b).b.a.b, (k c a b d).a, (k c a d b).a.b.a.b]
theorem bS_c (a b) : bS a b = bS b a := by unfold bS; /-> ⊢ (if b ≤ a then bT a b else bT b a) = if a ≤ b then bT b a else bT a b -/ grind
theorem tix_c (a b) : tix a b = tix b a := by unfold tix; grind
theorem bM_s (p q r s) : bM p q r s = bM q p s r := bS_c _ _
theorem bM_t (p q r s) : bM p q r s = bM r s p q := by rw [bM, tix_c p, tix_c q]; /-> ⊢ bS (tix r p) (tix s q) = bM r s p q -/ rfl
theorem blk (H : Baz.Facts) {m} (hm : m < 2) (y : ℕ → ℝ) : ∃ z, dt nT y (fun a => dt nT y (bY0 m a)) ≤ 2*dt nT z y-dt nT z fun a => dt nT z (bG0 m a) := by
  obtain ⟨-, -, -, -, e, P, Q, -⟩ := H
  --> e : 0 < par 6;  P : ∀ m < 2, psd nT fun a b => bG a m b - if a = b then par 6 else 0
  --> Q : ∀ m < 2, psd nT fun a b => bG a m b - if b ≤ a then bGYG a m b else bGYG b m a
  have D (z) : dt nT z (fun a => dt nT z fun b => if a = b then par 6 else 0) = par 6*dt nT z z := by
    rw [← dt_mul]; /-> ⊢ (dt nT z fun a => dt nT z fun b => if a = b then par 6 else 0) = dt nT z fun i => par 6 * z i -/ exact dt_cg fun i h => by simp [dt, h, mul_comm]
  let X := fun (v : Fin nT → ℝ) (i : ℕ) => if h : i < nT then v ⟨i, h⟩ else 0
  let A : Matrix (Fin nT) (Fin nT) ℝ := .of fun a b => bG b m a
  have XA (v) (c : Fin nT) : A.mulVecLin v c = dt nT (X v) (bG · m c) := by simp [A, X, dt, sum_range, Matrix.mulVec, dotProduct, mul_comm]
  have inj : Function.Injective A.mulVecLin := (injective_iff_map_eq_zero _).2 fun v h => by
    --> v : Fin nT → ℝ;  h : A.mulVecLin v = 0  ⊢ v = 0
    have := dt_psd (P m hm) (X v)
    --> this : 0 ≤ dt nT (X v) fun i => dt nT (X v) fun b => bG i m b - if i = b then par 6 else 0
    simp only [dt_sub, D] at this
    --> this : 0 ≤ (dt nT (X v) fun i => dt nT (X v) (bG i m)) - par 6 * dt nT (X v) (X v)
    rw [dt_swap, dt_cg (b := fun _ => 0) fun i hi => (XA v ⟨i, hi⟩).symm.trans (congrFun h _)] at this
    --> this : 0 ≤ (dt nT (X v) fun x => 0) - par 6 * dt nT (X v) (X v)
    have : par 6*(v ⬝ᵥ v) ≤ 0 := by simpa [dt, sum_range, X, dotProduct] using this
    exact dotProduct_self_eq_zero.1 (le_antisymm (by nlinarith) (sum_nonneg fun _ _ => mul_self_nonneg _))
  obtain ⟨v, hv⟩ := LinearMap.surjective_of_injective inj fun i => y i
  --> v : Fin nT → ℝ;  hv : A.mulVecLin v = fun i => y ↑i
  have hz (c) (h : c < nT) : dt nT (X v) (bG · m c) = y c := (XA v ⟨c, h⟩).symm.trans (congrFun hv _)
  generalize X v = z at hz
  --> z : ℕ → ℝ;  hz : ∀ c < nT, (dt nT z fun x => bG x m c) = y c
  have L (w) : dt nT (fun c => dt nT z (bG · m c)) w = dt nT y w := by rw [dt_comm, dt_cg hz, dt_comm]
  have s (a b) : (if b ≤ a then bGYG a m b else bGYG b m a) = ∑ c ∈ range nT, bG a m c*bYG b m c := by
    unfold bGYG; split_ifs
    --> h✝ : b ≤ a  ⊢ ∑ c ∈ range nT, bG a m c * bYG b m c = ∑ c ∈ range nT, bG a m c * bYG b m c
    · rfl
    --> h✝¹ : ¬b ≤ a;  h✝ : a ≤ b
    --> ⊢ ∑ c ∈ range nT, bG b m c * bYG a m c = ∑ c ∈ range nT, bG a m c * bYG b m c
    · simp only [bYG, mul_sum, bY]; rw [sum_comm]; /-> ⊢ ∑ y ∈ range nT, ∑ x ∈ range nT, bG b m x * (bG a m y * ((bY0 m x y + bY0 m y x) / 2)) = ∑ c ∈ range nT, ∑ i ∈ range nT, bG a m c * (bG b m i * ((bY0 m c i + bY0 m i c) / 2)) -/ sring
    --> h✝¹ : ¬b ≤ a;  h✝ : ¬a ≤ b  ⊢ 0 = ∑ c ∈ range nT, bG a m c * bYG b m c
    · omega
  have q := dt_psd (Q m hm) z
  --> q : 0 ≤ dt nT z fun i => dt nT z fun b => bG i m b - if b ≤ i then bGYG i m b else bGYG b m i
  simp only [s, dt_sub, dt_gram] at q
  --> q : 0 ≤ (dt nT z fun i => dt nT z (bG i m)) - dt nT (fun c => dt nT z fun i => bG i m c) fun c => dt nT z fun i => bYG i m c
  simp only [bYG, dt_assoc, L] at q
  --> q : 0 ≤ (dt nT z fun i => dt nT z (bG i m)) - dt nT y fun c => dt nT y (bY c m)
  unfold bY at q
  --> q : 0 ≤ (dt nT z fun i => dt nT z (bG i m)) - dt nT y fun c => dt nT y fun b => (bY0 m c b + bY0 m b c) / 2
  simp only [dt_div, dt_add] at q
  --> q : 0 ≤ (dt nT z fun i => dt nT z (bG i m)) - ((dt nT y fun i => dt nT y (bY0 m i)) + dt nT y fun i => dt nT y fun i_1 => bY0 m i_1 i) / 2
  have g : dt nT z (fun a => dt nT z fun b => bG a m b) = dt nT z y := by rw [dt_swap, dt_cg hz]
  have g2 := g
  --> g2 : (dt nT z fun a => dt nT z fun b => bG a m b) = dt nT z y
  simp only [bG, dt_add, dt_mul, D] at g2
  --> g2 : (dt nT z fun i => dt nT z (bG0 m i)) + 2 * (par 6 * dt nT z z) = dt nT z y
  have p : 0 ≤ par 6*dt nT z z := mul_nonneg e.le (sum_nonneg fun _ _ => mul_self_nonneg _)
  exact ⟨z, by linear_combination q+g2+g+2*p+dt_swap nT nT y y (bY0 m)/2⟩
def pfold (y : ℕ → ℕ → ℝ) (m a : ℕ) := y (ti a) (tj a)+sg m*y (tj a) (ti a)
theorem tri_en (H : Baz.Facts) (F : ℕ → ℕ → ℝ) : ∑ i ∈ range nn, ∑ j ∈ range nn, F i j = ∑ a ∈ range nT, tw (ti a) (tj a)*((F (ti a) (tj a)+F (tj a) (ti a))/2) := by
  have k (G : ℕ → ℕ → ℝ) (n) (h : n ≤ nn) : ∑ a ∈ range (toff n), G (ti a) (tj a) = ∑ i ∈ range n, ∑ j ∈ range (i+1), G i j := by
    induction n with
    --> h : 0 ≤ nn  ⊢ ∑ a ∈ range (toff 0), G (ti a) (tj a) = ∑ i ∈ range 0, ∑ j ∈ range (i + 1), G i j
    | zero => simp [toff]
    | succ n ih =>
      --> ih : n ≤ nn → ∑ a ∈ range (toff n), G (ti a) (tj a) = ∑ i ∈ range n, ∑ j ∈ range (i + 1), G i j
      --> h : n + 1 ≤ nn
      --> ⊢ ∑ a ∈ range (toff (n + 1)), G (ti a) (tj a) = ∑ i ∈ range (n + 1), ∑ j ∈ range (i + 1), G i j
      rw [show toff (n+1) = toff n+(n+1) from sum_range_succ _ _, sum_range_add, ih (by omega), sum_range_succ (fun i => ∑ j ∈ range (i+1), G i j)]
      --> ⊢ ∑ i ∈ range n, ∑ j ∈ range (i + 1), G i j + ∑ x ∈ range (n + 1), G (ti (toff n + x)) (tj (toff n + x)) = ∑ x ∈ range n, ∑ j ∈ range (x + 1), G x j + ∑ j ∈ range (n + 1), G n j
      congr 1; /-> ⊢ ∑ x ∈ range (n + 1), G (ti (toff n + x)) (tj (toff n + x)) = ∑ j ∈ range (n + 1), G n j -/ exact sum_congr rfl fun j hj => by have := H.1 n h j (mem_range.1 hj); /-> j : ℕ;  hj : j ∈ range (n + 1);  this : ti (toff n + j) = n ∧ tj (toff n + j) = j  ⊢ G (ti (toff n + j)) (tj (toff n + j)) = G n j -/ rw [this.1, this.2]
  refine .trans ?_ (k (fun i j => tw i j*((F i j+F j i)/2)) nn le_rfl).symm
  --> ⊢ ∑ i ∈ range nn, ∑ j ∈ range nn, F i j = ∑ i ∈ range nn, ∑ j ∈ range (i + 1), tw i j * ((F i j + F j i) / 2)
  rw [← sum_tri (F := fun i j => (F i j+F j i)/2) (h := fun i j => by ring)]
  --> ⊢ ∑ i ∈ range nn, ∑ j ∈ range nn, F i j = ∑ i ∈ range nn, ∑ j ∈ range nn, (F i j + F j i) / 2
  simp only [← sum_div, sum_add_distrib]; rw [sum_comm (f := fun i j => F j i)]; /-> ⊢ … = (∑ x ∈ range nn, ∑ x_1 ∈ range nn, F x x_1 + ∑ y ∈ range nn, ∑ x ∈ range nn, F y x) / 2 -/ ring
theorem bazley (R : Rad.Facts) (H : Baz.Facts) {u : Config 2 → ℝ} (hu : Test u) (y : ℕ → ℕ → ℝ) (hy : ∀ p q, ∫ x : Config 2, fF p (x 0)*fF q (x 1)*u x = y p q) :
    (S4 fun p q r s => y2 p q r s*(y p q*y r s)) ≤ ∫ x, kU x*u x^2 := by
  have e : (S4 fun p q r s => y2 p q r s*(y p q*y r s)) = dt nT (pfold y 0) (fun a => dt nT (pfold y 0) (bY0 0 a))+dt nT (pfold y 1) (fun a => dt nT (pfold y 1) (bY0 1 a)) := by
    rw [S4, tri_en H]; simp only [tri_en H, dt, ← sum_add_distrib, sum_div, mul_sum]
    refine sum_congr rfl fun a _ => sum_congr rfl fun b _ => ?_
    --> a : ℕ;  x✝¹ : a ∈ range nT;  b : ℕ;  x✝ : b ∈ range nT  ⊢ (long)
    simp [pfold, bY0, y2, sg]; ring
  obtain ⟨z, hz⟩ := blk H (m := 0) (by omega) (pfold y 0)
  --> z : ℕ → ℝ
  --> hz : (dt nT (pfold y 0) fun a => dt nT (pfold y 0) (bY0 0 a)) ≤ 2 * dt nT z (pfold y 0) - dt nT z fun a => dt nT z (bG0 0 a)
  obtain ⟨w, hw⟩ := blk H (m := 1) (by omega) (pfold y 1)
  --> w : ℕ → ℝ
  --> hw : (dt nT (pfold y 1) fun a => dt nT (pfold y 1) (bY0 1 a)) ≤ 2 * dt nT w (pfold y 1) - dt nT w fun a => dt nT w (bG0 1 a)
  let f := fun m a (x : Config 2) => pfold (fun p q => fF p (x 0)*fF q (x 1)) m a
  have i (p q) : HasI (fun x : Config 2 => fF p (x 0)*fF q (x 1)*u x) (y p q) := ⟨(((fF_r p).pair (fF_r q)).mul_slow (by fun_prop)).integrable, hy p q⟩
  have l (m) (z : ℕ → ℝ) : HasI (fun x => (∑ a ∈ range nT, z a*f m a x)*u x) (dt nT z (pfold y m)) :=
    (HasI.sum (range nT) fun a _ => ((i (ti a) (tj a)).add ((i (tj a) (ti a)).mul (sg m))).mul (z a)).cg (fun x => by simp only [sum_mul, f, pfold]; sring) rfl
  have M {p q r s} (a : p < nn) (b : q < nn) (c : r < nn) (d : s < nn) : HasI (fun x : Config 2 => fF p (x 0)*(fF r (x 0)*(fF q (x 1)*(fF s (x 1)*kR ‖x 0-x 1‖)))) (bM p q r s) := by
    have t := bM_eq H a b c d
    --> t : RI (fF p) (fF r) (fF q) (fF s) (bM p q r s)
    have v := volume_preserving_finTwoArrow Space
    --> v : MeasurePreserving (⇑MeasurableEquiv.finTwoArrow) volume volume
    exact ⟨v.integrable_comp_of_integrable t.1, Eq.trans (by rfl) ((v.integral_comp' _).trans t.2)⟩
  have G (m k) (z w : ℕ → ℝ) : HasI (fun x => (∑ a ∈ range nT, z a*f m a x)*((∑ a ∈ range nT, w a*f k a x)*kR ‖x 0-x 1‖))
      (dt nT z fun a => dt nT w fun b => (1+sg m*sg k)*bM (ti a) (tj a) (ti b) (tj b)+(sg m+sg k)*bM (ti a) (tj a) (tj b) (ti b)) := by
    refine (HasI.bil (range nT) (range nT) z w (f := f m) (g := fun a x => f k a x*kR ‖x 0-x 1‖) fun a ha b hb => ?_).cg (fun x => by congr 1; simp only [sum_mul, mul_assoc]) rfl
    --> a : ℕ;  ha : a ∈ range nT;  b : ℕ;  hb : b ∈ range nT
    --> ⊢ HasI (fun x => f m a x * (f k b x * kR ‖x 0 - x 1‖)) (… + …)
    obtain ⟨p, q⟩ := H.2.1 a (mem_range.1 ha)
    --> p : ti a < nn;  q : tj a < nn
    obtain ⟨r, s⟩ := H.2.1 b (mem_range.1 hb)
    --> r : ti b < nn;  s : tj b < nn
    exact (((M p q r s).add ((M p q s r).mul (sg k))).add (((M q p r s).add ((M q p s r).mul (sg k))).mul (sg m))).cg (fun x => by simp only [f, pfold]; ring) (by rw [bM_s (tj a), bM_s (tj a)]; /-> ⊢ bM (ti a) (tj a) (ti b) (tj b) + sg k * bM (ti a) (tj a) (tj b) (ti b) + sg m * (bM (ti a) (tj a) (tj b) (ti b) + sg k * bM (ti a) (tj a) (ti b) (tj b)) = … + … -/ ring)
  have := kU_w
  --> this : Weight kU
  have b := (((l 0 z).add (l 1 w)).mul 2).le ((hasI fun x => kU x*u x^2).add
    ((((G 0 0 z z).cg (w := dt nT z fun a => dt nT z (bG0 0 a)) (fun _ => rfl) (dt_cg fun _ _ => dt_cg fun _ _ => by simp [sg, bG0]; ring)).add
    ((G 1 1 w w).cg (w := dt nT w fun a => dt nT w (bG0 1 a)) (fun _ => rfl) (dt_cg fun _ _ => dt_cg fun _ _ => by simp [sg, bG0]; ring))).add
    (((G 0 1 z w).cg (w := 0) (fun _ => rfl) (by simp [sg, dt])).mul 2))) (ae_distinct.mono fun x h => by
      --> x : Config 2;  h : ∀ (i j : Fin 2), i ≠ j → x i ≠ x j
      --> ⊢ 2 * ((∑ a ∈ range nT, z a * f 0 a x) * u x + (∑ a ∈ range nT, w a * f 1 a x) * u x) ≤ kU x * u x ^ 2 + ((∑ a ∈ range nT, z a * f 0 a x) * ((∑ a ∈ range nT, z a * f 0 a x) * kR ‖x 0 - x 1‖) + (∑ a ∈ range nT, w a * f 1 a x) * ((∑ a ∈ range nT, w a * f 1 a x) * kR ‖x 0 - x 1‖) + 2 * ((∑ a ∈ range nT, z a * f 0 a x) * ((∑ a ∈ range nT, w a * f 1 a x) * kR ‖x 0 - x 1‖)))
      linear_combination baz_pt R (h 0 1 (by decide)) ((∑ a ∈ range nT, z a*f 0 a x)+∑ a ∈ range nT, w a*f 1 a x) (u x))
  --> b : 2 * (dt nT z (pfold y 0) + dt nT w (pfold y 1)) ≤ (∫ (x : Config 2), kU x * u x ^ 2) + (((dt nT z fun a => dt nT z (bG0 0 a)) + dt nT w fun a => dt nT w (bG0 1 a)) + 2 * 0)
  linarith
end
end

-- Module HF
def HF.Facts : Prop :=
  (∀ «s» : ℕ, «s» < (2 : ℕ) → (∀ «i» : ℕ, «i» < (8 : ℕ) → ((0 : ℝ) < (Numerics.«hW» «s» «i» «i»)))) ∧
  (Numerics.«eHF» ≤ (Numerics.«par» (4 : ℕ))) ∧
  True
section
open MeasureTheory QM Numerics Finset Real Filter Topology
noncomputable section
def vN (y : Space) : ℝ := -(nuclei.map fun n => n.1/‖y-n.2‖).sum
theorem vN_w : Weight vN := by unfold vN; fun_prop
theorem vN_eq (y) : vN y = -∑ a ∈ range 5, nZ a*(1/‖y-nC a‖) := by
  rw [vN, nuc_eq, sum_nucleiOf]; simp only [mul_one_div]; /-> ⊢ -∑ x ∈ range 5, nZ x / ‖y - !₂[nX x 0, nX x 1, nX x 2]‖ = -∑ x ∈ range 5, nZ x / ‖y - nC x‖ -/ rfl
theorem eNN_eq : nuclearRepulsion nuclei = eNN := by rw [nuc_eq, nuclearRepulsion_nucleiOf]; rfl
theorem hOne_eq (i j) : form₁ vN (gg i) (gg j) = hOne i j := by
  have ti := gg_trial i
  --> ti : Trial (gg i)
  have tj := gg_trial j
  --> tj : Trial (gg j)
  have tp := GG_trial (ga2 i j) (pC i j)
  --> tp : Trial (GG (ga i + ga j) (pC i j))
  have c (a) : HasI (fun x => 1/‖x-nC a‖*GG (ga i+ga j) (pC i j) x) (2*π/(ga i+ga j)*boys 0 ((ga i+ga j)*‖pC i j-nC a‖^2)) := ⟨by fun_prop, by
    --> a : ℕ
    --> ⊢ ∫ (x : Space), (fun x => 1 / ‖x - nC a‖ * GG (ga i + ga j) (pC i j) x) x = 2 * π / (ga i + ga j) * boys 0 ((ga i + ga j) * ‖pC i j - nC a‖ ^ 2)
    have := hermiteGauss_coulomb (l := 0) (P := pC i j) (C := nC a) (ga2 i j)
    --> this : ∫ (x : Space), 1 / ‖x - nC a‖ * hermiteGauss (ga i + ga j) 0 (pC i j - x) = 2 * π / (ga i + ga j) * hermiteCoulomb 0 (ga i + ga j) 0 (pC i j - nC a)
    simpa [hermiteGauss_zero, hc0, GG, norm_sub_rev] using this⟩
  have k : HasI (fun x => (3*ga i-2*ga i^2*‖x-gC i‖^2)*gg i x*gg j x) _ :=
    ((((GG_int (ga2 i j) (pC i j)).mul (3*ga i)).add ((mom2 (ga2 i j) (pC i j) (gC i)).mul (-2*ga i^2))).mul (pk i j)).cg (fun x => by rw [mul_assoc _ (gg i x), gg_mul]; ring) rfl
  --> k : HasI (fun x => (3 * ga i - 2 * ga i ^ 2 * ‖x - gC i‖ ^ 2) * gg i x * gg j x) (pk i j * (3 * ga i * vol (ga i + ga j) + -2 * ga i ^ 2 * ((‖pC i j - gC i‖ ^ 2 + 3 / (2 * (ga i + ga j))) * vol (ga i + ga j))))
  have l := (GG_lap (ga_pos i) (gC i) tj).2.symm.trans k.2
  --> l : ∑ k, (∫ (x : Space), pd (unit k) (GG (ga i) (gC i)) x * pd (unit k) (gg j) x) / 2 = pk i j * (3 * ga i * vol (ga i + ga j) + -2 * ga i ^ 2 * ((‖pC i j - gC i‖ ^ 2 + 3 / (2 * (ga i + ga j))) * vol (ga i + ga j)))
  have m := HasI.sum univ fun k _ => hasI fun x => pd (unit k) (gg i) x*pd (unit k) (gg j) x/2
  --> m : HasI (fun x => ∑ i_1, pd (unit i_1) (gg i) x * pd (unit i_1) (gg j) x / 2) (∑ i_1, ∫ (x : Space), pd (unit i_1) (gg i) x * pd (unit i_1) (gg j) x / 2)
  simp only [integral_div] at m
  --> m : HasI … (∑ x, (∫ (a : Space), pd (unit x) (gg i) a * pd (unit x) (gg j) a) / 2)
  refine (((m.cg (fun _ => rfl) l).add ((HasI.sum (range 5) fun a _ => (c a).mul (nZ a)).mul (-pk i j))).cg (fun x => ?_) ?_).2
  --> x : Space
  --> ⊢ ∑ i_1, pd (unit i_1) (gg i) x * pd (unit i_1) (gg j) x / 2 + -pk i j * ∑ i_1 ∈ range 5, nZ i_1 * (1 / ‖x - nC i_1‖ * GG (ga i + ga j) (pC i j) x) = ∑ k, pd (unit k) (gg i) x * pd (unit k) (gg j) x / 2 + vN x * (gg i x * gg j x)
  · rw [gg_mul, vN_eq]; simp only [sum_range_succ, sum_range_zero]; ring
  --> ⊢ pk i j * (3 * ga i * vol (ga i + ga j) + -2 * ga i ^ 2 * ((‖pC i j - gC i‖ ^ 2 + 3 / (2 * (ga i + ga j))) * vol (ga i + ga j))) + -pk i j * ∑ i_1 ∈ range 5, nZ i_1 * (2 * π / (ga i + ga j) * boys 0 ((ga i + ga j) * ‖pC i j - nC i_1‖ ^ 2)) = hOne i j
  · simp only [hOne, nsq, pC_ap, gC_ap, nC_ap, sum_range (n := 3)]; ring
theorem hTwo_eq (p q r s) : DD (gg (sz 3+p)*gg (sz 3+q)) (gg (sz 3+r)*gg (sz 3+s)) = hTwo p q r s := by
  simp only [hTwo, hpk, hpc, sum_range, ← pC_ap, ← nsq]
  --> ⊢ … = pk (sz 3 + p) (sz 3 + q) * pk (sz 3 + r) (sz 3 + s) * cou (ga (sz 3 + p) + ga (sz 3 + q)) (ga (sz 3 + r) + ga (sz 3 + s)) (‖pC (sz 3 + p) (sz 3 + q) - pC (sz 3 + r) (sz 3 + s)‖ ^ 2)
  rw [← GG_DD (ga2 _ _) (ga2 _ _)]
  --> ⊢ … = … * DD (GG (ga (sz 3 + p) + ga (sz 3 + q)) (pC (sz 3 + p) (sz 3 + q))) (GG (ga (sz 3 + r) + ga (sz 3 + s)) (pC (sz 3 + r) (sz 3 + s)))
  simp only [DD, Pi.mul_apply, gg_mul, ← integral_const_mul]
  --> ⊢ ∫ (x : Space) (y : Space), pk (sz 3 + p) (sz 3 + q) * GG (ga (sz 3 + p) + ga (sz 3 + q)) (pC (sz 3 + p) (sz 3 + q)) x * (pk (sz 3 + r) (sz 3 + s) * GG (ga (sz 3 + r) + ga (sz 3 + s)) (pC (sz 3 + r) (sz 3 + s)) y) / ‖x - y‖ = ∫ (a : Space) (a_1 : Space), … * (GG (ga (sz 3 + p) + ga (sz 3 + q)) (pC (sz 3 + p) (sz 3 + q)) a * GG (ga (sz 3 + r) + ga (sz 3 + s)) (pC (sz 3 + r) (sz 3 + s)) a_1 / ‖a - a_1‖)
  congr 1; ext x; congr 1; ext y; /-> x y : Space  ⊢ … = … * (GG (ga (sz 3 + p) + ga (sz 3 + q)) (pC (sz 3 + p) (sz 3 + q)) x * GG (ga (sz 3 + r) + ga (sz 3 + s)) (pC (sz 3 + r) (sz 3 + s)) y / ‖x - y‖) -/ ring
theorem DD_has {f g : Space → ℝ} (a : Rapid f) (b : Rapid g) : HasI (fun p : Space × Space => f p.1*g p.2/‖p.1-p.2‖) (DD f g) :=
  ⟨Electrostatics.integrable a b, integral_prod _ (Electrostatics.integrable a b)⟩
theorem DD_lim {F G : ℕ → Space → ℝ} {f g} (a : Converges F f) (b : Converges G g) (rf : Rapid f) (rg : Rapid g) :
    Tendsto (fun n => DD (F n) (G n)) atTop (𝓝 (DD f g)) := …  -- left out, as it's proved elsewhere
theorem hf_slater {α β} (a : Orbitals 8 α) (b : Orbitals 7 β) :
    hartreeFock nuclei (fun i : Fin 8 => α i) (fun i : Fin 7 => β i) = form (molecule 15 8 nuclei) (occupy 15 8 α β) (occupy 15 8 α β) := …  -- left out, as it's proved elsewhere
def HFs := {E | ∃ (α : Fin 8 → Space → ℝ) (β : Fin 7 → Space → ℝ), AreOrbitals α ∧ AreOrbitals β ∧ E = hartreeFock nuclei α β}
theorem hf_low : ∀ E ∈ HFs, (molecule 15 8 nuclei).groundEnergy ≤ E := …  -- left out, as it's proved elsewhere
def gsW (A : ℕ → ℕ → ℝ) (i j : ℕ) : ℝ := A i j-∑ k : Fin i, gsW A k j*gsW A k i/gsW A k k
termination_by i
def gsU (C W : ℕ → ℕ → ℝ) (i p : ℕ) : ℝ := (C i p-∑ k : Fin i, W k i/√(W k k)*gsU C W k p)/√(W i i)
termination_by i
theorem gs_lim {b : ℕ → ℕ → Space → ℝ} (h : ∀ p, Approximates (b p) (gg (sz 3+p))) (s) (pos : ∀ i < 8, 0 < hW s i i) :
    ∃ U : ℕ → ℕ → ℕ → ℝ, (∀ i < 8, ∀ p, Tendsto (U · i p) atTop (𝓝 (hU s i p))) ∧ ∀ᶠ m in atTop, Orbitals 8 (combine (sz 4) (b · m) (U m)) := by
  let A := fun m i j => ∑ p ∈ range (sz 4), hC s j p*∑ q ∈ range (sz 4), (∫ x, b p m x*b q m x)*hC s i q
  have w (i) : i < 8 → ∀ j, Tendsto (fun m => gsW (A m) i j) atTop (𝓝 (hW s i j)) := by
    induction i using Nat.strong_induction_on with | _ i ih => ?_
    --> ih : ∀ m < i, m < 8 → ∀ (j : ℕ), Tendsto (fun m_1 => gsW (A m_1) m j) atTop (𝓝 (hW s m j))
    intro hi j
    --> hi : i < 8;  j : ℕ
    refine Tendsto.congr (fun m => (gsW.eq_1 _ _ _).symm) ?_
    --> ⊢ Tendsto (fun m => A m i j - ∑ k, gsW (A m) (↑k) j * gsW (A m) (↑k) i / gsW (A m) ↑k ↑k) atTop (𝓝 (hW s i j))
    rw [hW, sum_range (n := i)]
    --> ⊢ Tendsto … atTop (𝓝 (∑ p ∈ range (sz 4), hC s j p * ∑ q ∈ range (sz 4), hS p q * hC s i q - ∑ i_1, hW s (↑i_1) j * hW s (↑i_1) i / hW s ↑i_1 ↑i_1))
    refine .sub (tendsto_finsetSum _ fun p _ => .const_mul _ (tendsto_finsetSum _ fun q _ => .mul_const _ ?_)) (tendsto_finsetSum _ fun k _ => ?_)
    --> p : ℕ;  x✝¹ : p ∈ range (sz 4);  q : ℕ;  x✝ : q ∈ range (sz 4)
    --> ⊢ Tendsto (fun m => ∫ (x : Space), b p m x * b q m x) atTop (𝓝 (hS p q))
    · have := ((h p).value.mul (h q).value).integral; /-> this : Tendsto (fun n => ∫ (x : Space), b p n x * b q n x) atTop (𝓝 (∫ (x : Space), gg (sz 3 + p) x * gg (sz 3 + q) x)) -/ rwa [(gg_S _ _).2] at this
    --> k : Fin i;  x✝ : k ∈ univ  ⊢ Tendsto (fun m => …) atTop (𝓝 (hW s (↑k) j * hW s (↑k) i / hW s ↑k ↑k))
    · have t := ih k k.2 (by omega); /-> t : ∀ (j : ℕ), Tendsto (fun m => gsW (A m) (↑k) j) atTop (𝓝 (hW s (↑k) j)) -/ exact ((t _).mul (t _)).div (t _) (pos _ (by omega)).ne'
  refine ⟨fun m => gsU (hC s) (gsW (A m)), fun i => ?_, ?_⟩
  --> i : ℕ
  --> ⊢ i < 8 → ∀ (p : ℕ), Tendsto (fun x => (fun m => gsU (hC s) (gsW (A m))) x i p) atTop (𝓝 (hU s i p))
  · induction i using Nat.strong_induction_on with | _ i ih => ?_
    --> ih : ∀ m < i, m < 8 → ∀ (p : ℕ), Tendsto (fun x => (fun m => gsU (hC s) (gsW (A m))) x m p) atTop (𝓝 (hU s m p))
    intro hi p
    --> hi : i < 8;  p : ℕ
    refine Tendsto.congr (fun m => (gsU.eq_1 _ _ _ _).symm) ?_
    --> ⊢ Tendsto (fun m => (hC s i p - ∑ k, gsW (A m) (↑k) i / √(gsW (A m) ↑k ↑k) * gsU (hC s) (gsW (A m)) (↑k) p) / √(gsW (A m) i i)) atTop (𝓝 (hU s i p))
    rw [hU, sum_range (n := i)]
    --> ⊢ Tendsto … atTop (𝓝 ((hC s i p - ∑ i_1, hW s (↑i_1) i / √(hW s ↑i_1 ↑i_1) * hU s (↑i_1) p) / √(hW s i i)))
    exact .div (.const_sub _ (tendsto_finsetSum _ fun k _ => ((w k (by omega) _).div (w k (by omega) _).sqrt (sqrt_pos.2 (pos _ (by omega))).ne').mul (ih k k.2 (by omega) p))) (w i hi i).sqrt (sqrt_pos.2 (pos _ hi)).ne'
  --> ⊢ ∀ᶠ (m : ℕ) in atTop, Orbitals 8 (combine (sz 4) (fun x => b x m) ((fun m => gsU (hC s) (gsW (A m))) m))
  · filter_upwards [eventually_all.2 fun i : Fin 8 => (w i i.2 i).eventually_const_lt (pos i i.2)] with m hm
    --> m : ℕ;  hm : ∀ (i : Fin 8), 0 < gsW (A m) ↑i ↑i
    --> ⊢ Orbitals 8 (combine (sz 4) (fun x => b x m) (gsU (hC s) (gsW (A m))))
    exact orbitals_of_gramSchmidt (fun p _ => ((h p).test m).trial) _ (hC s) (gsW (A m)) (fun _ _ _ _ => rfl)
      (fun j _ i _ => by rw [sum_range (n := i)]; exact gsW.eq_1 _ _ _) (fun i p => by rw [sum_range]; exact gsU.eq_1 _ _ _ _) fun i hi => hm ⟨i, hi⟩
theorem sum_tri2 (n) (F : ℕ → ℕ → ℝ) : ∑ i ∈ range n, ∑ j ∈ range n, F i j = ∑ i ∈ range n, ∑ j ∈ range (i+1), tw i j*((F i j+F j i)/2) := …  -- left out, as it's much like another proof
theorem hf_up (H : HF.Facts) : HFs.Nonempty ∧ sInf HFs ≤ par 4 := by
  choose b h using fun p => (gg_trial (sz 3+p)).exists_approximates
  --> b : ℕ → ℕ → Space → ℝ;  h : ∀ (p : ℕ), Approximates (b p) (gg (sz 3 + p))
  obtain ⟨U, u, ou⟩ := gs_lim h 0 (H.1 0 (by omega))
  --> U : ℕ → ℕ → ℕ → ℝ;  u : ∀ i < 8, ∀ (p : ℕ), Tendsto (fun x => U x i p) atTop (𝓝 (hU 0 i p))
  --> ou : ∀ᶠ (m : ℕ) in atTop, Orbitals 8 (combine (sz 4) (fun x => b x m) (U m))
  obtain ⟨V, v, ov⟩ := gs_lim h 1 (H.1 1 (by omega))
  --> V : ℕ → ℕ → ℕ → ℝ;  v : ∀ i < 8, ∀ (p : ℕ), Tendsto (fun x => V x i p) atTop (𝓝 (hU 1 i p))
  --> ov : ∀ᶠ (m : ℕ) in atTop, Orbitals 8 (combine (sz 4) (fun x => b x m) (V m))
  let P := fun m p q => ∑ i ∈ range 8, U m i p*U m i q
  let Q := fun m p q => ∑ i ∈ range 7, V m i p*V m i q
  have tP (p q) : Tendsto (P · p q) atTop (𝓝 (hPa p q)) := tendsto_finsetSum _ fun i hi => (u i (mem_range.1 hi) p).mul (u i (mem_range.1 hi) q)
  have tQ (p q) : Tendsto (Q · p q) atTop (𝓝 (hPb p q)) := tendsto_finsetSum _ fun i hi => (v i (by grind) p).mul (v i (by grind) q)
  have T := ((tendsto_finsetSum (range (sz 4)) fun p _ => tendsto_finsetSum (range (sz 4)) fun q _ => ((tP p q).add (tQ p q)).mul ((h p).tendsto_form₁ (h q) vN_w)).const_add (nuclearRepulsion nuclei)).add
    ((tendsto_finsetSum (range (sz 4)) fun p _ => tendsto_finsetSum (range (sz 4)) fun q _ => tendsto_finsetSum (range (sz 4)) fun r _ => tendsto_finsetSum (range (sz 4)) fun s _ =>
      (((((tP p q).add (tQ p q)).mul ((tP r s).add (tQ r s))).sub ((tP p s).mul (tP q r))).sub ((tQ p s).mul (tQ q r))).mul
      ((DD_lim ((h p).value.mul (h q).value) ((h r).value.mul (h s).value) (by fun_prop) (by fun_prop)).trans_eq (congrArg nhds (hTwo_eq p q r s)))).div_const 2)
  have K {f : ℕ → ℝ} {e} (t : Tendsto f atTop (𝓝 e)) (m : ∀ᶠ n in atTop, f n ∈ HFs) (q : e = eHF) : HFs.Nonempty ∧ sInf HFs ≤ par 4 :=
    ⟨⟨_, m.exists.choose_spec⟩, (ge_of_tendsto t (m.mono fun _ k => csInf_le ⟨_, hf_low⟩ k)).trans (q.trans_le H.2.1)⟩
  refine K T ?_ ?_
  --> ⊢ ∀ᶠ (n : ℕ) in atTop, nuclearRepulsion nuclei + ∑ c ∈ range (sz 4), ∑ c_1 ∈ range (sz 4), (P n c c_1 + Q n c c_1) * form₁ vN (b c n) (b c_1 n) + (∑ c ∈ range (sz 4), ∑ c_1 ∈ range (sz 4), ∑ c_2 ∈ range (sz 4), ∑ c_3 ∈ range (sz 4), ((P n c c_1 + Q n c c_1) * (P n c_2 c_3 + Q n c_2 c_3) - P n c c_3 * P n c_1 c_2 - Q n c c_3 * Q n c_1 c_2) * DD (fun x => b c n x * b c_1 n x) fun x => b c_2 n x * b c_3 n x) / 2 ∈ HFs
  · filter_upwards [ou, ov] with m a c
    --> m : ℕ;  a : Orbitals 8 (combine (sz 4) (fun x => b x m) (U m))
    --> c : Orbitals 8 (combine (sz 4) (fun x => b x m) (V m))
    --> ⊢ nuclearRepulsion nuclei + ∑ c ∈ range (sz 4), ∑ c_1 ∈ range (sz 4), (P m c c_1 + Q m c c_1) * form₁ vN (b c m) (b c_1 m) + (∑ c ∈ range (sz 4), ∑ c_1 ∈ range (sz 4), ∑ c_2 ∈ range (sz 4), ∑ c_3 ∈ range (sz 4), ((P m c c_1 + Q m c c_1) * (P m c_2 c_3 + Q m c_2 c_3) - P m c c_3 * P m c_1 c_2 - Q m c c_3 * Q m c_1 c_2) * DD (fun x => b c m x * b c_1 m x) fun x => b c_2 m x * b c_3 m x) / 2 ∈ HFs
    have c : Orbitals 7 (combine (sz 4) (b · m) (V m)) := ⟨fun i _ => c.1 i (by omega), fun i _ j _ => c.2 i (by omega) j (by omega)⟩
    have X {n U} (a : Orbitals n (combine (sz 4) (b · m) U)) : AreOrbitals fun i : Fin n => combine (sz 4) (b · m) U i :=
      ⟨fun i => have t := (Approximates.sum (range (sz 4)) (U i) fun p _ => h p).test m; ⟨t.1, t.2⟩, fun i j => by simpa [Fin.ext_iff] using a.2 i i.2 j j.2⟩
    refine ⟨_, _, X a, X c, ?_⟩
    --> ⊢ … = hartreeFock nuclei (fun i => combine (sz 4) (fun x => b x m) (U m) ↑i) fun i => combine (sz 4) (fun x => b x m) (V m) ↑i
    rw [hf_slater a c, (elements_molecule 15 8 nuclei).density (P := P m) (Q := Q m) (fun p _ => ((h p).test m).trial) a c rfl (fun _ _ => rfl) fun _ _ => rfl]; rfl
  --> ⊢ nuclearRepulsion nuclei + ∑ c ∈ range (sz 4), ∑ c_1 ∈ range (sz 4), (hPa c c_1 + hPb c c_1) * form₁ vN (gg (sz 3 + c)) (gg (sz 3 + c_1)) + (∑ c ∈ range (sz 4), ∑ c_1 ∈ range (sz 4), ∑ c_2 ∈ range (sz 4), ∑ c_3 ∈ range (sz 4), ((hPa c c_1 + hPb c c_1) * (hPa c_2 c_3 + hPb c_2 c_3) - hPa c c_3 * hPa c_1 c_2 - hPb c c_3 * hPb c_1 c_2) * hTwo c c_1 c_2 c_3) / 2 = eHF
  · have a (p q) : hPa p q = hPa q p := by unfold hPa; /-> ⊢ ∑ i ∈ range 8, hU 0 i p * hU 0 i q = ∑ i ∈ range 8, hU 0 i q * hU 0 i p -/ sring
    have b (p q) : hPb p q = hPb q p := by unfold hPb; /-> ⊢ ∑ i ∈ range 7, hU 1 i p * hU 1 i q = ∑ i ∈ range 7, hU 1 i q * hU 1 i p -/ sring
    have c (p q r s) : hTwo p q r s = hTwo q p r s := by rw [← hTwo_eq, ← hTwo_eq, mul_comm]
    have d (p q r s) : hTwo p q r s = hTwo p q s r := by rw [← hTwo_eq, ← hTwo_eq, mul_comm (gg (sz 3+r))]
    simp only [eNN_eq, hOne_eq, eHF]; congr 2
    --> ⊢ ∑ c ∈ range (sz 4), … = ∑ p ∈ range (sz 4), ∑ q ∈ range (p + 1), tw p q * ∑ r ∈ range (sz 4), ∑ s ∈ range (r + 1), tw r s * (((hPa p q + hPb p q) * (hPa r s + hPb r s) - (hPa p s * hPa q r + hPb p s * hPb q r + hPa p r * hPa q s + hPb p r * hPb q s) / 2) * hTwo p q r s)
    rw [sum_tri]
    --> ⊢ ∑ i ∈ range (sz 4), ∑ j ∈ range (i + 1), tw i j * ∑ c ∈ range (sz 4), ∑ c_1 ∈ range (sz 4), ((hPa i j + hPb i j) * (hPa c c_1 + hPb c c_1) - hPa i c_1 * hPa j c - hPb i c_1 * hPb j c) * hTwo i j c c_1 = …
    · refine sum_congr rfl fun p _ => sum_congr rfl fun q _ => congrArg _ ?_
      --> p : ℕ;  x✝¹ : p ∈ range (sz 4);  q : ℕ;  x✝ : q ∈ range (p + 1)
      --> ⊢ ∑ c ∈ range (sz 4), ∑ c_1 ∈ range (sz 4), ((hPa p q + hPb p q) * (hPa c c_1 + hPb c c_1) - hPa p c_1 * hPa q c - hPb p c_1 * hPb q c) * hTwo p q c c_1 = …
      rw [sum_tri2]; refine sum_congr rfl fun r _ => sum_congr rfl fun s _ => ?_
      --> r : ℕ;  x✝¹ : r ∈ range (sz 4);  s : ℕ;  x✝ : s ∈ range (r + 1)
      --> ⊢ tw r s * (((… - hPa p s * hPa q r - hPb p s * hPb q r) * hTwo p q r s + ((hPa p q + hPb p q) * (hPa s r + hPb s r) - hPa p r * hPa q s - hPb p r * hPb q s) * hTwo p q s r) / 2) = tw r s * (((hPa p q + hPb p q) * (hPa r s + hPb r s) - …) * hTwo p q r s)
      rw [a s r, b s r, d p q s r]; /-> ⊢ tw r s * ((… + (… - hPa p r * hPa q s - hPb p r * hPb q s) * hTwo p q r s) / 2) = tw r s * (((hPa p q + hPb p q) * (hPa r s + hPb r s) - …) * hTwo p q r s) -/ ring
    --> ⊢ ∀ (i j : ℕ), ∑ c ∈ range (sz 4), ∑ c_1 ∈ range (sz 4), ((hPa i j + hPb i j) * (hPa c c_1 + hPb c c_1) - hPa i c_1 * hPa j c - hPb i c_1 * hPb j c) * hTwo i j c c_1 = ∑ c ∈ range (sz 4), ∑ c_1 ∈ range (sz 4), ((hPa j i + hPb j i) * (hPa c c_1 + hPb c c_1) - hPa j c_1 * hPa i c - hPb j c_1 * hPb i c) * hTwo j i c c_1
    · intro p q; rw [sum_comm]; refine sum_congr rfl fun r _ => sum_congr rfl fun s _ => ?_
      --> p q r : ℕ;  x✝¹ : r ∈ range (sz 4);  s : ℕ;  x✝ : s ∈ range (sz 4)
      --> ⊢ ((hPa p q + hPb p q) * (hPa s r + hPb s r) - hPa p r * hPa q s - hPb p r * hPb q s) * hTwo p q s r = ((hPa q p + hPb q p) * (hPa r s + hPb r s) - hPa q s * hPa p r - hPb q s * hPb p r) * hTwo q p r s
      rw [a s r, b s r, d p q s r, a q p, b q p, c q p]; /-> ⊢ ((hPa p q + hPb p q) * (hPa r s + hPb r s) - hPa p r * hPa q s - hPb p r * hPb q s) * hTwo p q r s = ((hPa p q + hPb p q) * (hPa r s + hPb r s) - hPa q s * hPa p r - hPb q s * hPb p r) * hTwo p q r s -/ ring
end
end

-- Module Low
def Low.Facts : Prop :=
  (Numerics.«nn» ≤ (Numerics.«sz» (5 : ℕ))) ∧
  (Numerics.psd (Numerics.«sz» (5 : ℕ)) fun «a» «b» : ℕ => (Numerics.«dM» «a» «b»)) ∧
  (Numerics.psd (Numerics.«sz» (5 : ℕ)) fun «a» «b» : ℕ => (((Numerics.«k2» * (Numerics.«mH» «a» «b»)) + (Numerics.«dM» «a» «b»)) - (if («a» < Numerics.«nn») then (if («b» < Numerics.«nn») then ((Numerics.«hdA» «a» «b») + ((2 : ℝ) * (Numerics.«hdB» «a» «b»))) else (0 : ℝ)) else (0 : ℝ)))) ∧
  ((Numerics.«par» (7 : ℕ)) ≤ (((((Numerics.«eNN» - Numerics.«eOns») - ((15 : ℝ) * ((Numerics.«k2» * (Numerics.«par» (0 : ℕ))) + ((15 : ℝ) * (Numerics.«par» (5 : ℕ)))))) - Numerics.«cdA») - Numerics.«cdB») - ((2 : ℝ) * (∑ «a» ∈ Finset.range (Numerics.«sz» (5 : ℕ)), (∑ «b» ∈ Finset.range (Numerics.«sz» (5 : ℕ)), ((Numerics.«dM» «a» «b») * (Numerics.«mFS» «a» «b»))))))) ∧
  True
section
open MeasureTheory QM Numerics Finset Real
noncomputable section
def vO (x : Space) := ∑ k ∈ range 5, kw k*∑ a ∈ range 5, oq k a*GG (ga k) (nC a) x
theorem vO_w : Weight vO := Weight.sum _ fun k _ => (Weight.sum _ fun a _ => by have := GG_trial (ga_pos k) (nC a); fun_prop).const_mul _
def vT (x : Space) := vN x+vO x
theorem vT_w : Weight vT := vN_w.add vO_w
theorem nZ_pos (a) : 0 ≤ nZ a := by unfold nZ; /-> ⊢ 0 ≤ ↑(if a = 0 then 5 else if a = 4 then 1 else 3) -/ split_ifs <;> norm_num
theorem vT_le (R : Rad.Facts) (x) : k2*VV x-(k2*par 0+15*par 5) ≤ vT x+∑ a ∈ range 5, nZ a*neps a*(1/‖x-nC a‖^2) := by
  obtain ⟨p, g⟩ := R.2.2.2.2.2.2.1
  --> p : 0 < k2;  g : ∀ a < 5, ∀ k < 5, gla (22 * a + k) = gla k
  have s (F : ℕ → ℝ) (n) : ∑ i ∈ range (22*n), F i = ∑ a ∈ range n, ∑ k ∈ range 22, F (22*a+k) := by
    induction n with
    --> ⊢ ∑ i ∈ range (22 * 0), F i = ∑ a ∈ range 0, ∑ k ∈ range 22, F (22 * a + k)
    | zero => simp
    --> ih : ∑ i ∈ range (22 * n), F i = ∑ a ∈ range n, ∑ k ∈ range 22, F (22 * a + k)
    --> ⊢ ∑ i ∈ range (22 * (n + 1)), F i = ∑ a ∈ range (n + 1), ∑ k ∈ range 22, F (22 * a + k)
    | succ n ih => rw [Nat.mul_succ, sum_range_add, ih, sum_range_succ _ n]
  have e : k2*vv x = vO x-∑ a ∈ range 5, nZ a*(nU a ‖x-nC a‖-par 5) := by
    simp only [vv, cb, vO, mul_sum]; rw [s _ 5, sum_comm (t := range 5), ← sum_sub_distrib]
    --> ⊢ ∑ a ∈ range 5, ∑ k ∈ range 22, k2 * (vw (22 * a + k) * gg (22 * a + k) x) = ∑ x_1 ∈ range 5, (∑ x_2 ∈ range 5, kw x_2 * (oq x_2 x_1 * GG (ga x_2) (nC x_1) x) - nZ x_1 * (nU x_1 ‖x - nC x_1‖ - par 5))
    refine sum_congr rfl fun a ha => ?_
    --> a : ℕ;  ha : a ∈ range 5
    --> ⊢ … = ∑ x_1 ∈ range 5, kw x_1 * (oq x_1 a * GG (ga x_1) (nC a) x) - nZ a * (nU a ‖x - nC a‖ - par 5)
    rw [mem_range] at ha
    --> ha : a < 5
    rw [nU, add_sub_cancel_left, mul_sum, show range 5 = (range 22).filter (· < 5) by decide, sum_filter, ← sum_sub_distrib]
    --> ⊢ … = ∑ x_1 ∈ range 22, ((if x_1 < 5 then … else 0) - nZ a * (nw a x_1 * rexp (-ga (22 * a + x_1) * ‖x - nC a‖ ^ 2)))
    refine sum_congr rfl fun k hk => ?_
    --> k : ℕ;  hk : k ∈ range 22
    --> ⊢ … = (if k < 5 then kw k * (oq k a * GG (ga k) (nC a) x) else 0) - nZ a * (nw a k * rexp (-ga (22 * a + k) * ‖x - nC a‖ ^ 2))
    rw [mem_range] at hk
    --> hk : k < 22
    have d : (22*a+k)/22 = a := by omega
    have m : (22*a+k)%22 = k := by omega
    have c : gC (22*a+k) = nC a := by simp only [gC, nC, gc, d, if_pos (show 22*a+k < 110 by omega)]
    simp only [vw, d, m, gg, c, GG]; split_ifs with h
    --> h : k < 5
    --> ⊢ k2 * ((kw k * oq k a - nZ a * nw a k) / k2 * …) = kw k * (oq k a * rexp (-ga k * ‖x - nC a‖ ^ 2)) - nZ a * (nw a k * rexp (-ga (22 * a + k) * ‖x - nC a‖ ^ 2))
    · rw [show ga (22*a+k) = ga k by simp only [ga, g a ha k h]]; /-> ⊢ k2 * (… * rexp (-ga k * ‖x - nC a‖ ^ 2)) = … - nZ a * (nw a k * rexp (-ga k * ‖x - nC a‖ ^ 2)) -/ field_simp
    --> h : ¬k < 5
    --> ⊢ k2 * ((0 - nZ a * nw a k) / k2 * …) = 0 - nZ a * (nw a k * rexp (-ga (22 * a + k) * ‖x - nC a‖ ^ 2))
    · field_simp; /-> ⊢ (0 - nZ a * nw a k) * rexp (-(ga (22 * a + k) * ‖x - nC a‖ ^ 2)) = 0 - nZ a * nw a k * rexp (-(ga (22 * a + k) * ‖x - nC a‖ ^ 2)) -/ ring
  have := sum_le_sum (s := range 5) fun a ha => mul_le_mul_of_nonneg_left (nuc_le R (mem_range.1 ha) (norm_nonneg (x-nC a))) (nZ_pos a)
  --> this : ∑ i ∈ range 5, nZ i * (1 / ‖x - nC i‖) ≤ ∑ i ∈ range 5, nZ i * (nU i ‖x - nC i‖ + neps i * (1 / ‖x - nC i‖ ^ 2))
  have z : ∑ a ∈ range 5, nZ a = 15 := by norm_num [sum_range_succ, nZ]
  simp only [VV, vT, vN_eq, sum_range_succ, sum_range_zero] at e this z ⊢
  --> e : k2 * vv x = vO x - (0 + nZ 0 * (nU 0 ‖x - nC 0‖ - par 5) + nZ 1 * (nU 1 ‖x - nC 1‖ - par 5) + nZ 2 * (nU 2 ‖x - nC 2‖ - par 5) + nZ 3 * (nU 3 ‖x - nC 3‖ - par 5) + nZ 4 * (nU 4 ‖x - nC 4‖ - par 5))
  --> z : 0 + nZ 0 + nZ 1 + nZ 2 + nZ 3 + nZ 4 = 15
  --> ⊢ k2 * (par 0 + vv x) - (k2 * par 0 + 15 * par 5) ≤ -(0 + nZ 0 * (1 / ‖x - nC 0‖) + nZ 1 * (1 / ‖x - nC 1‖) + nZ 2 * (1 / ‖x - nC 2‖) + nZ 3 * (1 / ‖x - nC 3‖) + nZ 4 * (1 / ‖x - nC 4‖)) + vO x + (0 + nZ 0 * neps 0 * (1 / ‖x - nC 0‖ ^ 2) + nZ 1 * neps 1 * (1 / ‖x - nC 1‖ ^ 2) + nZ 2 * neps 2 * (1 / ‖x - nC 2‖ ^ 2) + nZ 3 * neps 3 * (1 / ‖x - nC 3‖ ^ 2) + nZ 4 * neps 4 * (1 / ‖x - nC 4‖ ^ 2))
  linear_combination e+this+par 5*z
theorem one_phys (O : Oct.Facts) (B : OB.Facts) (R : Rad.Facts) {u} (hu : Test u) : -(k2*par 0+15*par 5)*∫ y, u y^2 ≤ form₁ vT u u+
    ∑ a ∈ range (sz 5), ∑ b ∈ range (sz 5), -(k2*mH a b)*((∫ y, fF a y*u y)*∫ y, fF b y*u y) := by
  have p := R.2.2.2.2.2.2.1.1
  --> p : 0 < k2
  have t := hu.trial
  --> t : Trial u
  have w := vT_w
  --> w : Weight vT
  have w2 := VV_w
  --> w2 : Weight VV
  have o := one_body O B t _ fun _ => rfl
  --> o : (dt (sz 5) (fun x => ip (fF x) u) fun a => dt (sz 5) (fun x => ip (fF x) u) (mH a)) ≤ form₁ VV u u
  have e : ∑ a ∈ range (sz 5), ∑ b ∈ range (sz 5), -(k2*mH a b)*((∫ y, fF a y*u y)*∫ y, fF b y*u y) = -k2*dt (sz 5) (fun a => ip (fF a) u) fun a => dt (sz 5) (fun a => ip (fF a) u) (mH a) := by
    simp only [dt, ip, mul_sum]; /-> ⊢ … = ∑ x ∈ range (sz 5), ∑ i ∈ range (sz 5), -k2 * ((∫ (x_1 : Space), fF x x_1 * u x_1) * ((∫ (x : Space), fF i x * u x) * mH x i)) -/ exact sum_congr rfl fun _ _ => sum_congr rfl fun _ _ => by ring
  have a := (((hasI fun x => VV x*u x^2).mul k2).add ((hasI fun x => u x^2).mul (-(k2*par 0+15*par 5)))).le
    ((hasI fun x => vT x*u x^2).add (HasI.sum (range 5) fun a _ => (hasI fun x => 1/‖x-nC a‖^2*u x^2).mul (nZ a*neps a))) (.of_forall fun x => by
      --> x : Space
      --> ⊢ k2 * (VV x * u x ^ 2) + -(k2 * par 0 + 15 * par 5) * u x ^ 2 ≤ vT x * u x ^ 2 + ∑ i ∈ range 5, nZ i * neps i * (1 / ‖x - nC i‖ ^ 2 * u x ^ 2)
      simp only [← mul_assoc, ← sum_mul]; /-> ⊢ k2 * VV x * u x ^ 2 + … ≤ vT x * u x ^ 2 + (∑ i ∈ range 5, nZ i * neps i * (1 / ‖x - nC i‖ ^ 2)) * u x ^ 2 -/ linear_combination u x^2*vT_le R x)
  --> a : (k2 * ∫ (x : Space), VV x * u x ^ 2) + -(k2 * par 0 + 15 * par 5) * ∫ (x : Space), u x ^ 2 ≤ (∫ (x : Space), vT x * u x ^ 2) + ∑ i ∈ range 5, nZ i * neps i * ∫ (x : Space), 1 / ‖x - nC i‖ ^ 2 * u x ^ 2
  have h := sum_le_sum (s := range 5) fun a ha => mul_le_mul_of_nonneg_left (hardy hu (nC a)) (mul_nonneg (nZ_pos a) (R.2.2.1 a (mem_range.1 ha)).1)
  --> h : ∑ i ∈ range 5, nZ i * neps i * ∫ (x : Space), 1 / ‖x - nC i‖ ^ 2 * u x ^ 2 ≤ ∑ i ∈ range 5, nZ i * neps i * (4 * ∫ (x : Space), gradSq u x)
  rw [← sum_mul] at h
  --> h : … ≤ (∑ i ∈ range 5, nZ i * neps i) * (4 * ∫ (x : Space), gradSq u x)
  have k : k2 = 1-8*∑ a ∈ range 5, nZ a*neps a := rfl
  rw [form₁_self w2 t] at o
  --> o : … ≤ (∫ (x : Space), gradSq u x) / 2 + ∫ (x : Space), VV x * u x ^ 2
  rw [e, form₁_self w t]
  --> ⊢ … ≤ ((∫ (x : Space), gradSq u x) / 2 + ∫ (x : Space), vT x * u x ^ 2) + -k2 * dt (sz 5) (fun a => ip (fF a) u) fun a => dt (sz 5) (fun a => ip (fF a) u) (mH a)
  linear_combination k2*o+a+h+(∫ x, gradSq u x)/2*k
theorem pot_le (R : Rad.Facts) (x : Config 15) : eNN-eOns+∑ i, vT (x i)+∑ i, ∑ j ∈ Iio i, kU ![x i, x j] ≤ (molecule 15 8 nuclei).potential x := by
  have : ∑ i, vO (x i)-eOns ≤ ∑ i, ∑ j ∈ Iio i, kK ‖x i-x j‖ := by
    unfold vO eOns kK
    --> ⊢ ∑ i, ∑ k ∈ range 5, kw k * ∑ a ∈ range 5, oq k a * GG (ga k) (nC a) (x i) - ∑ k ∈ range 5, kw k * (7.5 + (∑ a ∈ range 5, ∑ b ∈ range 5, oq k a * rexp (-ga k * ∑ t ∈ range 3, (nX a t - nX b t) ^ 2) * oq k b) / 2) ≤ ∑ i, ∑ j < i, ∑ k ∈ range 5, kw k * rexp (-ga k * ‖x i - x j‖ ^ 2)
    rw [sum_comm, ← sum_sub_distrib, sum_congr (s₁ := univ) rfl fun i _ => sum_comm (s := Iio i), sum_comm (s := univ)]
    --> ⊢ ∑ x_1 ∈ range 5, (∑ x_2, kw x_1 * ∑ a ∈ range 5, oq x_1 a * GG (ga x_1) (nC a) (x x_2) - kw x_1 * (7.5 + (∑ a ∈ range 5, ∑ b ∈ range 5, oq x_1 a * rexp (-ga x_1 * …) * oq x_1 b) / 2)) ≤ ∑ y ∈ range 5, ∑ x_1, ∑ x_2 < x_1, kw y * rexp (-ga y * ‖x x_1 - x x_2‖ ^ 2)
    refine sum_le_sum fun k hk => ?_
    --> k : ℕ;  hk : k ∈ range 5
    --> ⊢ ∑ x_1, kw k * ∑ a ∈ range 5, oq k a * GG (ga k) (nC a) (x x_1) - kw k * (7.5 + (∑ a ∈ range 5, ∑ b ∈ range 5, oq k a * rexp (-ga k * …) * oq k b) / 2) ≤ ∑ x_1, ∑ x_2 < x_1, kw k * rexp (-ga k * ‖x x_1 - x x_2‖ ^ 2)
    simp only [← mul_sum, ← mul_sub]
    --> ⊢ kw k * (∑ i, ∑ a ∈ range 5, oq k a * GG (ga k) (nC a) (x i) - …) ≤ kw k * ∑ i, ∑ i_1 < i, rexp (-ga k * ‖x i - x i_1‖ ^ 2)
    refine mul_le_mul_of_nonneg_left (le_trans (le_of_eq ?_) ((posKernel_gaussian (ga_pos k).le).onsager x (range 5) (oq k) nC)) (R.1 k (mem_range.1 hk))
    --> ⊢ … - … = ∑ i, (∑ a ∈ range 5, oq k a * rexp (-ga k * ‖x i - nC a‖ ^ 2) - rexp (-ga k * ‖x i - x i‖ ^ 2) / 2) - (∑ a ∈ range 5, ∑ b ∈ range 5, oq k a * rexp (-ga k * ‖nC a - nC b‖ ^ 2) * oq k b) / 2
    simp only [sum_range (n := 3), ← nC_ap, ← nsq]
    --> ⊢ … - (7.5 + (∑ x ∈ range 5, ∑ x_1 ∈ range 5, oq k x * rexp (-ga k * ‖nC x - nC x_1‖ ^ 2) * oq k x_1) / 2) = … - (∑ x ∈ range 5, ∑ x_1 ∈ range 5, oq k x * rexp (-ga k * ‖nC x - nC x_1‖ ^ 2) * oq k x_1) / 2
    simp [GG]; /-> ⊢ ∑ x_1, ∑ x_2 ∈ range 5, oq k x_2 * rexp (-(ga k * ‖x x_1 - nC x_2‖ ^ 2)) - (7.5 + (∑ x ∈ range 5, ∑ x_1 ∈ range 5, oq k x * rexp (-(ga k * ‖nC x - nC x_1‖ ^ 2)) * oq k x_1) / 2) = ∑ x_1, ∑ x_2 ∈ range 5, oq k x_2 * rexp (-(ga k * ‖x x_1 - nC x_2‖ ^ 2)) - 15 * 2⁻¹ - (∑ x ∈ range 5, ∑ x_1 ∈ range 5, oq k x * rexp (-(ga k * ‖nC x - nC x_1‖ ^ 2)) * oq k x_1) / 2 -/ ring
  simp only [molecule, coulomb, eNN_eq, vT, vN, kU, sum_add_distrib, sum_sub_distrib, sum_neg_distrib, Matrix.cons_val_zero, Matrix.cons_val_one]
  --> ⊢ eNN - eOns + (-∑ x_1, (List.map (fun n => n.1 / ‖x x_1 - n.2‖) nuclei).sum + ∑ x_1, vO (x x_1)) + (∑ x_1, ∑ x_2 < x_1, 1 / ‖x x_1 - x x_2‖ - ∑ x_1, ∑ x_2 < x_1, kK ‖x x_1 - x x_2‖) ≤ ∑ x_1, ∑ j < x_1, 1 / ‖x x_1 - x j‖ - ∑ x_1, (List.map (fun n => n.1 / ‖x x_1 - n.2‖) nuclei).sum + eNN
  linarith
theorem e_low (O : Oct.Facts) (B : OB.Facts) (R : Rad.Facts) (Z : Baz.Facts) (L : Low.Facts) : par 7 ≤ (molecule 15 8 nuclei).groundEnergy := by
  refine (regular_molecule _ _ _).le_groundEnergy_iff_states.2 fun ψ ⟨s, c, P, n⟩ => ?_
  --> ψ : (Fin 15 → Space) → ℝ;  x✝ : (molecule 15 8 nuclei).IsState ψ;  s : ContDiff ℝ (↑⊤) ψ
  --> c : HasCompactSupport ψ;  P : (molecule 15 8 nuclei).Allowed ψ
  --> n : ∫ (x : Fin 15 → Space), ψ x ^ 2 = 1  ⊢ par 7 ≤ (molecule 15 8 nuclei).energy ψ
  have P : Pauli 8 ψ := P
  have t : Test ψ := ⟨s, c⟩
  have r : Rapid ψ := by fun_prop
  obtain ⟨hn, M1, M2, fin, -⟩ := L
  --> hn : nn ≤ sz 5;  M1 : psd (sz 5) fun a b => dM a b
  --> M2 : psd (sz 5) fun a b => k2 * mH a b + dM a b - if a < nn then if b < nn then hdA a b + 2 * hdB a b else 0 else 0
  --> fin : par 7 ≤ eNN - eOns - 15 * (k2 * par 0 + 15 * par 5) - cdA - cdB - 2 * ∑ a ∈ range (sz 5), ∑ b ∈ range (sz 5), dM a b * mFS a b
  obtain ⟨Ψ, hΨ⟩ : ∃ Ψ, Ψ = Fock.embed 8 ψ := ⟨_, rfl⟩
  have r1 (p q) : rd1 Ψ p q = spinRdm₁ 8 ψ 0 (fF p) (fF q)+spinRdm₁ 8 ψ 1 (fF p) (fF q) := by
    simp [hΨ, rd1, oA, Fock.inner_destroy₁ _ P r (fF_r _) (fF_r _), sum_range_succ]
  have r2 (p q k l) : rd2 Ψ p q k l = ∑ a ∈ range 2, ∑ b ∈ range 2, spinRdm₂ 8 ψ a b (fF p) (fF q) (fF k) (fF l) := by
    simp only [hΨ, rd2, oA, Fock.inner_destroy₂ _ _ P r (fF_r _) (fF_r _) (fF_r _) (fF_r _)]
  have m := many Ψ (by rw [hΨ, Fock.inner_embed P r r]; /-> ⊢ ∫ (x : Config 15), ψ x * ψ x = 1 -/ simpa only [sq] using n)
  --> m : 0 ≤ cdA + cdB + ∑ p ∈ range nn, ∑ q ∈ range nn, (hdA p q + 2 * hdB p q) * rd1 Ψ p q + S4 fun p q r s => yy p q r s * rd2 Ψ p q r s
  have I {V : Config 15 → ℝ} (w : Weight V) := hasI (fun x => V x*ψ x^2) (by fun_prop)
  --> I : ∀ {V : Config 15 → ℝ}, Weight V → HasI (fun x => V x * ψ x ^ 2) (∫ (x : Config 15), V x * ψ x ^ 2)
  have pot := ((((hasI fun x => ψ x^2).mul (eNN-eOns)).add (HasI.sum univ fun i _ => I (V := fun x => vT (x i)) (vT_w.comp (by fun_prop)))).add
    (HasI.sum univ fun i _ => HasI.sum (Iio i) fun j hj => I (V := fun x => kU ![x i, x j]) (by
      --> i : Fin 15;  x✝ : i ∈ univ;  j : Fin 15;  hj : j ∈ Iio i  ⊢ Weight fun x => kU ![x i, x j]
      have : i ≠ j := (mem_Iio.1 hj).ne'
      exact Weight.sub (f := fun x : Config 15 => 1/‖x i-x j‖) (by fun_prop (disch := assumption)) (kK_w i j)))).le (I (Weight.molecule 8 nuclei)) (.of_forall fun x => by
      --> x : Fin 15 → Space
      --> ⊢ (eNN - eOns) * ψ x ^ 2 + ∑ i, vT (x i) * ψ x ^ 2 + ∑ i, ∑ i_1 < i, kU ![x i, x i_1] * ψ x ^ 2 ≤ (molecule 15 8 nuclei).potential x * ψ x ^ 2
      simp only [← sum_mul]; /-> ⊢ (eNN - eOns) * ψ x ^ 2 + (∑ i, vT (x i)) * ψ x ^ 2 + (∑ i, ∑ i_1 < i, kU ![x i, x i_1]) * ψ x ^ 2 ≤ … -/ linear_combination ψ x^2*pot_le R x)
  --> pot : (((eNN - eOns) * ∫ (x : Fin 15 → Space), ψ x ^ 2) + ∑ i, ∫ (x : Config 15), vT (x i) * ψ x ^ 2) + ∑ i, ∑ i_1 < i, ∫ (x : Config 15), kU ![x i, x i_1] * ψ x ^ 2 ≤ ∫ (x : Config 15), (molecule 15 8 nuclei).potential x * ψ x ^ 2
  have o (s) := lift_spin (up := 8) s (by omega) t vT_w (fun a _ => fF_r a) fun u hu => one_phys O B R hu
  --> o : ∀ (s : ℕ), (↑(spinCount 15 8 s) * -(k2 * par 0 + 15 * par 5) * ∫ (x : Config 15), ψ x ^ 2) - ∑ a ∈ range (sz 5), ∑ b ∈ range (sz 5), -(k2 * mH a b) * spinRdm₁ 8 ψ s (fF a) (fF b) ≤ ∑ i with spin 8 i = s, ((∫ (x : Config 15), gradSqOf i ψ x) / 2 + ∫ (x : Config 15), vT (x i) * ψ x ^ 2)
  have o := add_spins (o 0) (o 1)
  --> o : (↑(spinCount 15 8 0) * -(k2 * par 0 + 15 * par 5) * ∫ (x : Config 15), ψ x ^ 2) - ∑ a ∈ range (sz 5), ∑ b ∈ range (sz 5), -(k2 * mH a b) * spinRdm₁ 8 ψ 0 (fF a) (fF b) + ((↑(spinCount 15 8 1) * -(k2 * par 0 + 15 * par 5) * ∫ (x : Config 15), ψ x ^ 2) - ∑ a ∈ range (sz 5), ∑ b ∈ range (sz 5), -(k2 * mH a b) * spinRdm₁ 8 ψ 1 (fF a) (fF b)) ≤ ∑ i, …
  have p (a b) : (S4 fun p q k l => y2 p q k l*spinRdm₂ 8 ψ a b (fF p) (fF q) (fF k) (fF l)) ≤ ∑ i with spin 8 i = a, ∑ j with spin 8 j = b ∧ j ≠ i, ∫ x : Config 15, kU ![x i, x j]*ψ x^2 := by
    have := lift_pairs (I := range nn ×ˢ range nn) (M := fun a b => y2 a.1 a.2 b.1 b.2) (f := fun a => fF a.1) (g := fun a => fF a.2) a b P t kU_w (fun _ _ => ⟨fF_r _, fF_r _⟩) fun u hu _ => by
      --> u : (Fin 2 → Space) → ℝ;  hu : Test u;  x✝ : a = b → Pauli 2 u
      --> ⊢ ∑ a ∈ range nn ×ˢ range nn, ∑ b ∈ range nn ×ˢ range nn, y2 a.1 a.2 b.1 b.2 * ((∫ (y : Fin 2 → Space), fF a.1 (y 0) * fF a.2 (y 1) * u y) * ∫ (y : Fin 2 → Space), fF b.1 (y 0) * fF b.2 (y 1) * u y) ≤ ∫ (y : Config 2), kU y * u y ^ 2
      simp only [sum_product]; /-> ⊢ ∑ x ∈ range nn, ∑ x_1 ∈ range nn, ∑ x_2 ∈ range nn, ∑ x_3 ∈ range nn, y2 x x_1 x_2 x_3 * ((∫ (y : Fin 2 → Space), fF x (y 0) * fF x_1 (y 1) * u y) * ∫ (y : Fin 2 → Space), fF x_2 (y 0) * fF x_3 (y 1) * u y) ≤ ∫ (y : Config 2), kU y * u y ^ 2 -/ exact bazley R Z hu _ fun _ _ => rfl
    --> this : ∑ a_1 ∈ range nn ×ˢ range nn, ∑ b_1 ∈ range nn ×ˢ range nn, y2 a_1.1 a_1.2 b_1.1 b_1.2 * spinRdm₂ 8 ψ a b (fF a_1.1) (fF a_1.2) (fF b_1.1) (fF b_1.2) ≤ ∑ i with spin 8 i = a, ∑ j with spin 8 j = b ∧ j ≠ i, ∫ (x : Config 15), kU ![x i, x j] * ψ x ^ 2
    simpa only [sum_product, S4] using this
  have p := sum_le_sum (s := range 2) fun a _ => sum_le_sum (s := range 2) fun b _ => p a b
  --> p : (∑ i ∈ range 2, ∑ i_1 ∈ range 2, S4 fun p q k l => y2 p q k l * spinRdm₂ 8 ψ i i_1 (fF p) (fF q) (fF k) (fF l)) ≤ ∑ i ∈ range 2, ∑ i_1 ∈ range 2, ∑ i with spin 8 i = i, ∑ j with spin 8 j = i_1 ∧ j ≠ i, …
  rw [← sum_pairs_by_spin] at p
  --> p : … ≤ ∑ i, ∑ j < i, ((∫ (x : Config 15), kU ![x i, x j] * ψ x ^ 2) + ∫ (x : Config 15), kU ![x j, x i] * ψ x ^ 2)
  have sy (i j : Fin 15) : (∫ x : Config 15, kU ![x i, x j]*ψ x^2)+(∫ x : Config 15, kU ![x j, x i]*ψ x^2) = 2*∫ x : Config 15, kU ![x i, x j]*ψ x^2 := by simp [kU, norm_sub_rev, two_mul]
  simp only [S4sum] at p
  --> p : (S4 fun p q r s => ∑ k ∈ range 2, ∑ k_1 ∈ range 2, y2 p q r s * spinRdm₂ 8 ψ k k_1 (fF p) (fF q) (fF r) (fF s)) ≤ …
  simp only [sy, ← mul_sum, ← r2] at p
  --> p : (S4 fun p q r s => y2 p q r s * rd2 Ψ p q r s) ≤ 2 * ∑ i, ∑ i_1 < i, ∫ (x : Config 15), kU ![x i, x i_1] * ψ x ^ 2
  have y : (S4 fun p q k l => y2 p q k l*rd2 Ψ p q k l) = 2*S4 fun p q k l => yy p q k l*rd2 Ψ p q k l := by
    simp only [y2, add_mul]; rw [← S4add, two_mul]; congr 1
    --> ⊢ (S4 fun p q k l => yy q p l k * rd2 Ψ p q k l) = S4 fun p q k l => yy p q k l * rd2 Ψ p q k l
    rw [S4a, S4c]; /-> ⊢ (S4 fun p q r s => yy p q r s * rd2 Ψ q p s r) = S4 fun p q k l => yy p q k l * rd2 Ψ p q k l -/ exact S4cg fun _ _ _ _ => by rw [rd2_sw]
  have a (s) := (sum_spinRdm₁_mem s P r (fun a _ => fF_r a) M1).2
  --> a : ∀ (s : ℕ), ∑ a ∈ range (sz 5), ∑ b ∈ range (sz 5), dM a b * spinRdm₁ 8 ψ s (fF a) (fF b) ≤ (∑ a ∈ range (sz 5), ∑ b ∈ range (sz 5), dM a b * ∫ (y : Space), fF a y * fF b y) * ∫ (x : Config 15), ψ x ^ 2
  have b (s) := (sum_spinRdm₁_mem s P r (fun a _ => fF_r a) M2).1
  --> b : ∀ (s : ℕ), 0 ≤ ∑ a ∈ range (sz 5), ∑ b ∈ range (sz 5), (k2 * mH a b + dM a b - if a < nn then if b < nn then hdA a b + 2 * hdB a b else 0 else 0) * spinRdm₁ 8 ψ s (fF a) (fF b)
  have f (F : ℕ → ℝ) : ∑ i ∈ range (sz 5), (if i < nn then F i else 0) = ∑ i ∈ range nn, F i := by
    rw [← sum_filter]; congr 1; ext; simp; /-> a✝ : ℕ  ⊢ a✝ < nn → a✝ < sz 5 -/ omega
  simp only [sub_mul, add_mul, sum_sub_distrib, sum_add_distrib, ite_mul, zero_mul, sum_ite_irrel, sum_const_zero, f] at b
  --> b : ∀ (s : ℕ), 0 ≤ ∑ x ∈ range (sz 5), ∑ x_1 ∈ range (sz 5), k2 * mH x x_1 * spinRdm₁ 8 ψ s (fF x) (fF x_1) + ∑ x ∈ range (sz 5), ∑ x_1 ∈ range (sz 5), dM x x_1 * spinRdm₁ 8 ψ s (fF x) (fF x_1) - (∑ x ∈ range nn, ∑ x_1 ∈ range nn, hdA x x_1 * spinRdm₁ 8 ψ s (fF x) (fF x_1) + ∑ x ∈ range nn, ∑ x_1 ∈ range nn, 2 * hdB x x_1 * spinRdm₁ 8 ψ s (fF x) (fF x_1))
  simp only [r1, mul_add, add_mul, sum_add_distrib] at m
  --> m : 0 ≤ cdA + cdB + (∑ x ∈ range nn, ∑ x_1 ∈ range nn, hdA x x_1 * spinRdm₁ 8 ψ 0 (fF x) (fF x_1) + ∑ x ∈ range nn, ∑ x_1 ∈ range nn, 2 * hdB x x_1 * spinRdm₁ 8 ψ 0 (fF x) (fF x_1) + (∑ x ∈ range nn, ∑ x_1 ∈ range nn, hdA x x_1 * spinRdm₁ 8 ψ 1 (fF x) (fF x_1) + ∑ x ∈ range nn, ∑ x_1 ∈ range nn, 2 * hdB x x_1 * spinRdm₁ 8 ψ 1 (fF x) (fF x_1))) + …
  simp only [n, mul_one, show ∀ a b, ∫ y, fF a y*fF b y = mFS a b from eFS] at a pot
  --> a : ∀ (s : ℕ), … ≤ ∑ x ∈ range (sz 5), ∑ x_1 ∈ range (sz 5), dM x x_1 * mFS x x_1
  --> pot : (eNN - eOns + …) + … ≤ …
  simp only [n, neg_mul, sum_neg_distrib, sum_add_distrib, show spinCount 15 8 0 = 8 from rfl, show spinCount 15 8 1 = 7 from rfl, Nat.cast_ofNat] at o
  --> o : 8 * -(k2 * par 0 + 15 * par 5) * 1 - -∑ x ∈ range (sz 5), ∑ x_1 ∈ range (sz 5), k2 * mH x x_1 * spinRdm₁ 8 ψ 0 (fF x) (fF x_1) + (7 * -(k2 * par 0 + 15 * par 5) * 1 - -∑ x ∈ range (sz 5), ∑ x_1 ∈ range (sz 5), k2 * mH x x_1 * spinRdm₁ 8 ψ 1 (fF x) (fF x_1)) ≤ ∑ x, (∫ (x_1 : Config 15), gradSqOf x ψ x_1) / 2 + ∑ x, ∫ (x_1 : Config 15), vT (x_1 x) * ψ x_1 ^ 2
  rw [energy_eq (Weight.molecule 8 nuclei) t.trial]
  --> ⊢ par 7 ≤ ∑ i, (∫ (x : Config 15), gradSqOf i ψ x) / (2 * (molecule 15 8 nuclei).mass i) + ∫ (x : Fin 15 → Space), (molecule 15 8 nuclei).potential x * ψ x ^ 2
  simp only [show ∀ i, (molecule 15 8 nuclei).mass i = 1 from fun _ => rfl, mul_one]
  --> ⊢ par 7 ≤ ∑ x, (∫ (x_1 : Config 15), gradSqOf x ψ x_1) / 2 + …
  linear_combination fin+pot+o+p/2-y/2+m+a 0+a 1+b 0+b 1
end
end

-- Module Main
def Main.Facts : Prop :=
  (((Numerics.«par» (4 : ℕ)) - (Numerics.«par» (7 : ℕ))) < (7.29637 : ℝ)) ∧
  True
theorem Facts.Oct (h : _root_.Facts) : Oct.Facts :=
  ⟨h.1, h.2.1, trivial⟩
theorem Facts.OB (h : _root_.Facts) : OB.Facts :=
  ⟨h.2.2.1, h.2.2.2.1, h.2.2.2.2.1, trivial⟩
theorem Facts.Rad (h : _root_.Facts) : Rad.Facts := …  -- left out, as it's much like another proof
theorem Facts.Baz (h : _root_.Facts) : Baz.Facts := …  -- left out, as it's much like another proof
theorem Facts.HF (h : _root_.Facts) : HF.Facts :=
  ⟨h.2.2.2.2.2.2.2.2.2.2.2.2.2.2.2.2.2.2.2.1, h.2.2.2.2.2.2.2.2.2.2.2.2.2.2.2.2.2.2.2.2.1, trivial⟩
theorem Facts.Low (h : _root_.Facts) : Low.Facts := …  -- left out, as it's much like another proof
theorem Facts.Main (h : _root_.Facts) : Main.Facts :=
  ⟨h.2.2.2.2.2.2.2.2.2.2.2.2.2.2.2.2.2.2.2.2.2.2.2.2.2.1, trivial⟩
section
open MeasureTheory QM Numerics
theorem main : Facts → Claim (0) ∧ ¬Claim (7.29637) := by
  intro h
  --> h : Facts
  have a := hf_up h.HF
  --> a : HFs.Nonempty ∧ sInf HFs ≤ par 4
  have b := e_low h.Oct h.OB h.Rad h.Baz h.Low
  --> b : par 7 ≤ (molecule 15 8 nuclei).groundEnergy
  have c := le_csInf a.1 hf_low
  --> c : (molecule 15 8 nuclei).groundEnergy ≤ sInf HFs
  have d := h.Main.1
  --> d : par 4 - par 7 < 7.29637
  have e : quantity = sInf HFs - (molecule 15 8 nuclei).groundEnergy := rfl
  unfold Claim
  --> ⊢ 0 ≤ quantity ∧ ¬7.29637 ≤ quantity
  rw [e]
  --> ⊢ 0 ≤ sInf HFs - (molecule 15 8 nuclei).groundEnergy ∧ ¬7.29637 ≤ sInf HFs - (molecule 15 8 nuclei).groundEnergy
  constructor
  --> ⊢ 0 ≤ sInf HFs - (molecule 15 8 nuclei).groundEnergy
  · linarith
  --> ⊢ ¬7.29637 ≤ sInf HFs - (molecule 15 8 nuclei).groundEnergy
  · intro f
    --> f : 7.29637 ≤ sInf HFs - (molecule 15 8 nuclei).groundEnergy  ⊢ False
    linarith [a.2]
end
```
